# Restricted Hartree-Fock energy of C₄H₇B: bounds proved in Lean

## Problem

I want rigorous lower and upper bounds on the restricted Hartree-Fock energy of the molecule C₄H₇B (SMILES C=CC=BC), in hartree. I mean the global infimum over 18 real orthonormal orbitals that each hold two electrons, with no spatial symmetry imposed. The model is nonrelativistic, with no basis set. The nuclei are fixed points, and the energy includes their repulsion. The Lean file below gives their positions in bohr.

## Result

The exact value is between -212.7365 and -180.1477. The bounds differ by 15% of the size of the lower one.

## The claim in Lean 4

```lean
import Mathlib

open MeasureTheory

abbrev Space := EuclideanSpace ℝ (Fin 3)

/-- `N` quantum particles: their masses, their potential energy, and a condition on their wave function. -/
structure Particles (N : ℕ) where
  mass : Fin N → ℝ
  potential : (Fin N → Space) → ℝ
  Allowed : ((Fin N → Space) → ℝ) → Prop

def Particles.IsState {N : ℕ} (S : Particles N) (ψ : (Fin N → Space) → ℝ) : Prop :=
  ContDiff ℝ (⊤ : ℕ∞) ψ ∧ HasCompactSupport ψ ∧ S.Allowed ψ ∧ ∫ x, ψ x ^ 2 = 1

noncomputable def kinetic {N : ℕ} (mass : Fin N → ℝ) (ψ : (Fin N → Space) → ℝ)
    (x : Fin N → Space) : ℝ :=
  ∑ i, ∑ k, fderiv ℝ ψ x (Pi.single i (EuclideanSpace.single k 1)) ^ 2 / (2 * mass i)

noncomputable def Particles.energy {N : ℕ} (S : Particles N) (ψ : (Fin N → Space) → ℝ) : ℝ :=
  ∫ x, (kinetic S.mass ψ x + S.potential x * ψ x ^ 2)

noncomputable def Particles.groundEnergy {N : ℕ} (S : Particles N) : ℝ :=
  sInf (S.energy '' {ψ | S.IsState ψ})

/-- The Pauli principle for electrons, of which the first `up` have spin up and the rest spin down. -/
def Pauli {N : ℕ} (up : ℕ) (ψ : (Fin N → Space) → ℝ) : Prop :=
  ∀ i j : Fin N, i ≠ j → (i.val < up ↔ j.val < up) → ∀ x, ψ (x ∘ Equiv.swap i j) = -ψ x

/-- The Coulomb energy of electrons at `x`, among nuclei given as (charge, position). -/
noncomputable def coulomb {N : ℕ} (nuclei : List (ℝ × Space)) (x : Fin N → Space) : ℝ :=
  ∑ i, ((∑ j ∈ Finset.Iio i, 1 / ‖x i - x j‖) - (nuclei.map fun n => n.1 / ‖x i - n.2‖).sum)

/-- The Coulomb repulsion of the nuclei, with each pair counted once. -/
noncomputable def nuclearRepulsion : List (ℝ × Space) → ℝ
  | [] => 0
  | n :: rest => (rest.map fun m => n.1 * m.1 / ‖n.2 - m.2‖).sum + nuclearRepulsion rest

/-- `N` electrons, `up` of them with spin up, among fixed nuclei. -/
noncomputable def molecule (N up : ℕ) (nuclei : List (ℝ × Space)) : Particles N where
  mass _ := 1
  potential x := coulomb nuclei x + nuclearRepulsion nuclei
  Allowed := Pauli up

/-- The same particles, with a further condition on their wave function. -/
def Particles.restrict {N : ℕ} (S : Particles N) (P : ((Fin N → Space) → ℝ) → Prop) : Particles N :=
  { S with Allowed := fun ψ => S.Allowed ψ ∧ P ψ }

/-- The same particles, with `V` added to their potential energy. -/
def Particles.perturb {N : ℕ} (S : Particles N) (V : (Fin N → Space) → ℝ) : Particles N :=
  { S with potential := fun x => S.potential x + V x }

/-- The energy levels, by the min-max principle. They are counted from 0, with multiplicity. -/
noncomputable def Particles.level {N : ℕ} (S : Particles N) (k : ℕ) : ℝ :=
  sInf {E | ∃ ψ : Fin (k + 1) → (Fin N → Space) → ℝ, ∀ c : Fin (k + 1) → ℝ, ∑ a, c a ^ 2 = 1 →
    S.IsState (∑ a, c a • ψ a) ∧ S.energy (∑ a, c a • ψ a) ≤ E}

noncomputable def mean {N : ℕ} (f ψ : (Fin N → Space) → ℝ) : ℝ :=
  ∫ x, f x * ψ x ^ 2

/-- The value of `A` in the ground state, or its least value if there are several: the lower limit of
`A ψ` as the energy of `ψ` tends to the lowest. -/
noncomputable def Particles.groundValue {N : ℕ} (S : Particles N) (A : ((Fin N → Space) → ℝ) → ℝ) : ℝ :=
  sSup {a | ∃ ε > 0, ∀ ψ, S.IsState ψ → S.energy ψ ≤ S.groundEnergy + ε → a ≤ A ψ}

noncomputable def gradientEnergy (φ : Space → ℝ) : ℝ :=
  ∫ r, ∑ k, fderiv ℝ φ r (EuclideanSpace.single k 1) ^ 2 / 2

noncomputable def selfRepulsion (ρ : Space → ℝ) : ℝ :=
  (∫ r, ∫ r', ρ r * ρ r' / ‖r - r'‖) / 2

/-- The classical Coulomb energy of the nuclei and of electrons with the density `ρ`. -/
noncomputable def electrostatic (nuclei : List (ℝ × Space)) (ρ : Space → ℝ) : ℝ :=
  nuclearRepulsion nuclei + selfRepulsion ρ - ∫ r, (nuclei.map fun n => n.1 / ‖r - n.2‖).sum * ρ r

def AreOrbitals {n : ℕ} (φ : Fin n → Space → ℝ) : Prop :=
  (∀ i, ContDiff ℝ (⊤ : ℕ∞) (φ i) ∧ HasCompactSupport (φ i)) ∧
    ∀ i j, ∫ r, φ i r * φ j r = if i = j then 1 else 0

/-- The kinetic and exchange energy of the electrons of one spin. -/
noncomputable def oneSpin {n : ℕ} (φ : Fin n → Space → ℝ) : ℝ :=
  (∑ i, gradientEnergy (φ i)) - ∑ i, ∑ j, selfRepulsion (φ i * φ j)

/-- The energy of the Slater determinant with the spin-up orbitals `α` and the spin-down orbitals `β`. -/
noncomputable def hartreeFock {n m : ℕ} (nuclei : List (ℝ × Space)) (α : Fin n → Space → ℝ)
    (β : Fin m → Space → ℝ) : ℝ :=
  oneSpin α + oneSpin β + electrostatic nuclei fun r => (∑ i, α i r ^ 2) + ∑ i, β i r ^ 2

noncomputable def nuclei : List (ℝ × Space) :=
  [(6, !₂[0.002, 1.721, 3.526]), (6, !₂[-0.004, -0.723, 2.929]), (6, !₂[0.004, -1.727, 0.378]),
   (5, !₂[0.009, -0.497, -1.957]), (6, !₂[-0.001, 0.712, -4.6]), (1, !₂[0.016, 3.165, 2.091]),
   (1, !₂[-0.007, 2.348, 5.46]), (1, !₂[-0.018, -2.108, 4.436]), (1, !₂[0.006, -3.782, 0.325]),
   (1, !₂[-0.166, -0.773, -6.019]), (1, !₂[-1.597, 1.982, -4.885]), (1, !₂[1.721, 1.758, -5.023])]

noncomputable def quantity : ℝ :=
  sInf {E | ∃ φ : Fin 18 → Space → ℝ, AreOrbitals φ ∧ E = hartreeFock nuclei φ φ}

def Claim (bound : ℝ) : Prop :=
  bound ≤ quantity
```

## Numerical facts

These assertions were checked in ball arithmetic. The proof assumes them, as the proposition `Facts` about exact real numbers, with their definitions in the namespace `Numerics`. A body of `...` stands for an array in the certificate.

```python
# Left out here: 63 repetitive lines, which define qm_gauss_derivative, qm_gauss_coefficient, qm_boys_down, qm_hermite_coulomb, qm_expansion, qm_product, qm_overlap, qm_slopes, qm_triple.

def nZ(a: Nat) -> Real:
    return real(6) if a == 0 else real(6) if a == 1 else real(6) if a == 2 else real(5) if a == 3 else real(6) if a == 4 else real(1) if a == 5 else real(1) if a == 6 else real(1) if a == 7 else real(1) if a == 8 else real(1) if a == 9 else real(1) if a == 10 else real(1)
def nX(a: Nat, k: Nat) -> Real:
    return (real(0.002) if k == 0 else real(1.721) if k == 1 else real(3.526)) if a == 0 else (real(-0.004) if k == 0 else real(-0.723) if k == 1 else real(2.929)) if a == 1 else (real(0.004) if k == 0 else real(-1.727) if k == 1 else real(0.378)) if a == 2 else (real(0.009) if k == 0 else real(-0.497) if k == 1 else real(-1.957)) if a == 3 else (real(-0.001) if k == 0 else real(0.712) if k == 1 else real(-4.6)) if a == 4 else (real(0.016) if k == 0 else real(3.165) if k == 1 else real(2.091)) if a == 5 else (real(-0.007) if k == 0 else real(2.348) if k == 1 else real(5.46)) if a == 6 else (real(-0.018) if k == 0 else real(-2.108) if k == 1 else real(4.436)) if a == 7 else (real(0.006) if k == 0 else real(-3.782) if k == 1 else real(0.325)) if a == 8 else (real(-0.166) if k == 0 else real(-0.773) if k == 1 else real(-6.019)) if a == 9 else (real(-1.597) if k == 0 else real(1.982) if k == 1 else real(-4.885)) if a == 10 else (real(1.721) if k == 0 else real(1.758) if k == 1 else real(-5.023))

def rr(a: Nat, j: Nat) -> Real: ...
def ww(a: Nat, j: Nat) -> Real: ...
def uu(a: Nat, j: Nat) -> Real: ...
def sh(a: Nat, j: Nat) -> Real: ...
def ch(a: Nat, j: Nat) -> Real: ...
def pp(a: Nat, l: Nat, j: Nat, k: Nat) -> Real: ...
def cells() -> Nat: ...
NC = cells()
def cmu() -> Real: ...
MU = cmu()
def bb(a: Nat, j: Nat) -> Real:
    return ww(a,j)/(4*(1-ww(a,j)))-MU
@table(12,NC)
def mm(a: Nat, j: Nat) -> Real:
    return bb(a,j)-2*sum(ch(a,k)*(1/max(sh(a,k),rr(a,j+1))) for k in range(120))
def slo(a: Nat, l: Nat, j: Nat, k: Nat) -> Real:
    return (pp(a,l,j+1,k)-pp(a,l,j,k))/(rr(a,j+1)-rr(a,j))
def ul(a: Nat, l: Nat, j: Nat) -> Real:
    return uu(a,j) if l == 0 else 0
def cW(a: Nat, j: Nat) -> Real:
    return ww(a,j)*rr(a,j)**2
def cM(a: Nat, l: Nat, j: Nat) -> Real:
    return 2*nZ(a)*rr(a,j+1)+max(mm(a,j)*rr(a,j)**2,mm(a,j)*rr(a,j+1)**2)-real(l)*(real(l)+1)*ww(a,j)
def marg(W: Real, M: Real, P: Real, S: Real, T: Real, p: Real, s: Real, t: Real, v: Real) -> Real:
    return min(-T-s*s/W, (-T-s*s/W)*(-M-P-2*s*v-p*p/W)-(S+t*v+p*s/W)**2)
def ndist(a: Nat, b: Nat) -> Real:
    return 0 if a == b else sqrt((nX(a,0)-nX(b,0))**2+(nX(a,1)-nX(b,1))**2+(nX(a,2)-nX(b,2))**2)
def unorm(a: Nat) -> Real:
    return sum(uu(a,j)**2*((rr(a,j+1)**3-rr(a,j)**3)/3) for j in range(NC))
assert all(0<NC and rr(a,0)==0 and uu(a,0)==0 and 0<nZ(a) and rr(a,1)*(4*nZ(a)**2/ww(a,0)+abs(mm(a,0)))<=2*nZ(a) for a in range(12))
assert all(rr(a,j)<rr(a,j+1) and 0<ww(a,j) and ww(a,j)<1 for a in range(12) for j in range(NC))
assert all(j==0 or 0<marg(cW(a,j),cM(a,l,j),slo(a,l,j,0),slo(a,l,j,1),slo(a,l,j,2),pp(a,l,j+e,0),pp(a,l,j+e,1),pp(a,l,j+e,2),ul(a,l,j)*rr(a,j+d)**2) for a in range(12) for l in range(2) for j in range(NC) for e in range(2) for d in range(2))
assert all(pp(a,l,1,0)<= -2*nZ(a)*rr(a,1)**2 and pp(a,l,NC,0)==0 and pp(a,l,NC,1)==0 and pp(a,l,NC,2)== -1 for a in range(12) for l in range(2))
assert all(0<sh(a,k) and sh(a,k)<=rr(a,NC) and 0<=ch(a,k) for a in range(12) for k in range(120))
assert all(nZ(a)<=sum(ch(a,k) for k in range(120)) for a in range(12))
assert all(a==b or rr(a,NC)+rr(b,NC)<ndist(a,b) for a in range(12) for b in range(12))
assert 0<=MU

ENN = sum(nZ(a)*nZ(b)/sqrt(sum((nX(a,k)-nX(b,k))**2 for k in range(3))) for a in range(12) for b in range(a))
ESS = sum(ch(a,k)*sum(ch(b,l)*(1/max(0.999999*max(sh(a,k),sh(b,l)),ndist(b,a))) for b in range(12) for l in range(120)) for a in range(12) for k in range(120))
ELO = ENN-ESS/2-4.5-18*MU-sum(unorm(a) for a in range(12))

def gn() -> Nat: ...
def ga(i: Nat) -> Real: ...
def gc(i: Nat, k: Nat) -> Real: ...
def gd(i: Nat, a: Nat) -> Real: ...
NG = gn()
@table(NG,NG)
def gS(a: Nat, b: Nat) -> Real:
    return prod(qm_overlap(ga(a),gc(a,k),0,ga(b),gc(b,k),0) for k in range(3))
@table(NG,NG,3)
def gT(a: Nat, b: Nat, k: Nat) -> Real:
    return prod(qm_slopes(ga(a),gc(a,j),0,ga(b),gc(b,j),0) if j==k else qm_overlap(ga(a),gc(a,j),0,ga(b),gc(b,j),0) for j in range(3))
@table(18,18)
def gG(i: Nat, j: Nat) -> Real:
    return sum(gd(i,a)*gS(a,b)*gd(j,b) for a in range(NG) for b in range(NG))
@table(18,18)
def gO(i: Nat, a: Nat) -> Real:
    @table(18)
    def v(b: Nat) -> Real:
        return (1 if b==i else 0)+sum((-sum(gO(j,c)*gG(c,i) for c in range(18)))*gO(j,b) if j<i else 0 for j in range(i))
    return v(a)/sqrt(sum(v(b)*gG(b,c)*v(c) for b in range(18) for c in range(18)))
@table(18,18)
def gV(i: Nat, b: Nat) -> Real:
    return (1 if b==i else 0)+sum((-sum(gO(j,c)*gG(c,i) for c in range(18)))*gO(j,b) if j<i else 0 for j in range(i))
@table(18,NG)
def gC(i: Nat, a: Nat) -> Real:
    return sum(gO(i,j)*gd(j,a) for j in range(18))
@table(NG,NG)
def gD(a: Nat, b: Nat) -> Real:
    return sum(gC(i,a)*gC(i,b) for i in range(18))
@table(NG,NG)
def gK(a: Nat, b: Nat) -> Real:
    return prod(qm_product(ga(a),gc(a,k),0,ga(b),gc(b,k),0,0) for k in range(3))/(ga(a)+ga(b))
@table(NG,NG,3)
def gP(a: Nat, b: Nat, k: Nat) -> Real:
    return (ga(a)*gc(a,k)+ga(b)*gc(b,k))/(ga(a)+ga(b))
def fboys(x: Real) -> Real:
    return boys(0,x) if x<0.000001 else sqrt(pi)/2*(erf(sqrt(x))/sqrt(x))
def gR(a: Nat, b: Nat, c: Nat, d: Nat) -> Real:
    p = ga(a)+ga(b)
    q = ga(c)+ga(d)
    return 2*pi**2*sqrt(pi/(p+q))*gK(a,b)*gK(c,d)*fboys(p*q/(p+q)*((gP(a,b,0)-gP(c,d,0))**2+(gP(a,b,1)-gP(c,d,1))**2+(gP(a,b,2)-gP(c,d,2))**2))
def gN(a: Nat, b: Nat, c: Nat) -> Real:
    return 2*pi*gK(a,b)*boys(0,(ga(a)+ga(b))*((gP(a,b,0)-nX(c,0))**2+(gP(a,b,1)-nX(c,1))**2+(gP(a,b,2)-nX(c,2))**2))
def gW(a: Nat, b: Nat, c: Nat, d: Nat) -> Real:
    return (2*gD(a,b)*gD(c,d)-(gD(a,c)*gD(b,d)+gD(a,d)*gD(b,c))/2)*gR(a,b,c,d)
def mu2(a: Nat, b: Nat) -> Real:
    return 1 if b==a else 2
EU1 = sum(gC(i,a)*gT(a,b,k)*gC(i,b) for i in range(18) for k in range(3) for a in range(NG) for b in range(NG))
EU2 = sum(2*gD(a,b)*sum(nZ(c)*gN(a,b,c) for c in range(12)) for a in range(NG) for b in range(NG))
assert all(0<ga(a) for a in range(NG))
assert all(0<sum(gV(i,b)*gG(b,c)*gV(i,c) for b in range(18) for c in range(18)) for i in range(18))
EU3 = sum(mu2(a,c)*sum(mu2(a,b)*(mu2(c,d)*gW(a,b,c,d)) for b in range(a+1) for d in range(c+1)) for a in range(NG) for c in range(a+1))

assert -212.7365 <= show(ELO)
assert show(ENN+EU1-EU2+EU3) < -180.1477
```

The certificate's arrays, by value or by size: cmu = 0.54; cells = 24000; rr: 12 × 24001; ww: 12 × 24000; uu: 12 × 24000; pp: 12 × 2 × 24001 × 3; sh: 12 × 120; ch: 12 × 120; ga: 193; gc: 193 × 3; gd: 18 × 193; gn = 193.

The calls to `show` printed:

```text
[-212.7353038655748044688520 +/- 1.16e-13]
[-180.1477928840800765697416 +/- 5.87e-9]
```

## Proof

Comments that start with `-->` or `/->` are Lean's own output: what is new in the first goal and its hypotheses before the next tactic, apart from very long entries. In them, … is a subterm that hasn't changed since that goal or hypothesis was last shown.

```lean
-- Left out here: 1010 repetitive declarations (Config, unit, unitOf, …, nuc).
section
noncomputable section
open QM Numerics Finset
def VN (x : Space) : ℝ := ∑ a ∈ range 12, nZ a * (1/‖x-nP a‖)
@[fun_prop] lemma wVN : Weight VN := by unfold VN; fun_prop
def CC (f g : Space → ℝ) : ℝ := ∫ x, ∫ y, f x*g y/‖x-y‖
lemma hfe (φ : Fin 18 → Space → ℝ) : hartreeFock nuclei φ φ = nuclearRepulsion nuclei + (∑ i, ∫ x, gradSq (φ i) x)
    - (∑ i, ∑ j, CC (fun x => φ i x*φ j x) (fun x => φ i x*φ j x))
    + CC (fun x => 2*∑ i, φ i x^2) (fun x => 2*∑ i, φ i x^2)/2 - ∫ x, VN x*(2*∑ i, φ i x^2) := by
  have (x : Space) : (nuclei.map fun n => n.1/‖x-n.2‖).sum = VN x := by
    rw [nuc,sum_nucleiOf]; /-> ⊢ ∑ a ∈ range 12, (nZ a, !₂[nX a 0, nX a 1, nX a 2]).1 / ‖x - (nZ a, !₂[nX a 0, nX a 1, nX a 2]).2‖ = VN x -/ simp only [VN,nP,mul_one_div]
  simp only [hartreeFock,oneSpin,electrostatic,this,selfRepulsion,gradientEnergy,CC,gradSq,pd,QM.unit,← sum_div,integral_div,← two_mul,Pi.mul_apply]
  ring
lemma nsq (x : Space) : ‖x‖^2 = x 0^2+x 1^2+x 2^2 := by
  simp [EuclideanSpace.norm_sq_eq,Fin.sum_univ_three]
end
end

-- Module Ra
def Ra.Facts : Prop :=
  (∀ «a» : ℕ, «a» < (12 : ℕ) → (((0 : ℕ) < Numerics.«NC») ∧ (((Numerics.«rr» «a» (0 : ℕ)) = (0 : ℝ)) ∧ (((Numerics.«uu» «a» (0 : ℕ)) = (0 : ℝ)) ∧ (((0 : ℝ) < (Numerics.«nZ» «a»)) ∧ (((Numerics.«rr» «a» (1 : ℕ)) * ((((4 : ℝ) * ((Numerics.«nZ» «a») ^ (2 : ℕ))) / (Numerics.«ww» … (the rest restates the numerics in Lean)
section
noncomputable section
open QM Numerics Finset
lemma marg_ok {W M P S T p s t v : ℝ} (hW : 0<W) (h : 0 < marg W M P S T p s t v) (d f F : ℝ) :
    P*f^2+2*S*f*F+T*F^2+2*p*f*d+2*s*(d*F+v*f^2)+2*t*F*v*f ≤ W*d^2-M*f^2 := by
  obtain ⟨h1,h2⟩ := lt_min_iff.1 h
  --> h1 : 0 < -T - s * s / W
  --> h2 : 0 < (-T - s * s / W) * (-M - P - 2 * s * v - p * p / W) - (S + t * v + p * s / W) ^ 2
  have k (a b c : ℝ) (ha : 0<a) (hb : 0<a*b-c^2) : 0≤a*F^2+b*f^2-2*c*f*F := by
    apply nonneg_of_mul_nonneg_right _ ha
    --> ⊢ 0 ≤ a * (a * F ^ 2 + b * f ^ 2 - 2 * c * f * F)
    nlinarith [sq_nonneg (a*F-c*f),mul_nonneg hb.le (sq_nonneg f)]
  have := add_nonneg (k _ _ _ h1 h2) (show 0≤(W*d-p*f-s*F)^2/W by positivity)
  --> this : 0 ≤ (-T - s * s / W) * F ^ 2 + (-M - P - 2 * s * v - p * p / W) * f ^ 2 - 2 * (S + t * v + p * s / W) * f * F + (W * d - p * f - s * F) ^ 2 / W
  rw [← sub_nonneg]; refine this.trans_eq ?_; field_simp; /-> ⊢ (-(T * W) - s ^ 2) * F ^ 2 + (W * (-M - P - s * 2 * v) - p ^ 2) * f ^ 2 - F * 2 * f * (W * (S + v * t) + s * p) + (W * d - p * f - s * F) ^ 2 = W * (W * d ^ 2 - M * f ^ 2 - (f * (P * f + F * 2 * S) + T * F ^ 2 + 2 * p * f * d + s * 2 * (F * d + v * f ^ 2) + F * 2 * v * f * t)) -/ ring
lemma aff {a b x : ℝ} (g : ℝ → ℝ) (h1 : a≤x) (h2 : x≤b) (h : ∀ y, g y=g 0+y*(g 1-g 0)) (ha : 0≤g a) (hb : 0≤g b) : 0≤g x := by
  rw [h] at ha hb ⊢
  --> ha : 0 ≤ g 0 + a * (g 1 - g 0);  hb : 0 ≤ g 0 + b * (g 1 - g 0)  ⊢ 0 ≤ g 0 + x * (g 1 - g 0)
  rcases le_total 0 (g 1-g 0) with k|k <;> nlinarith
def QQ (p : ℕ → ℝ) (f F : ℝ) := p 0*f^2+2*p 1*f*F+p 2*F^2
lemma cell {f : ℝ → ℝ} (hf : Test f) {a b W M u : ℝ} {p q P : ℕ → ℝ} (h0 : 0≤a) (hab : a≤b) (hW : 0<W)
    (hq : ∀ k, q k=p k+(b-a)*P k)
    (h : ∀ z, z=p ∨ z=q → ∀ y, y=a ∨ y=b → 0 < marg W M (P 0) (P 1) (P 2) (z 0) (z 1) (z 2) (u*y^2)) (F : ℝ) :
    QQ q (f b) (F+∫ r in a..b, u*r^2*f r)-QQ p (f a) F ≤ ∫ r in a..b, W*deriv f r^2-M*f r^2 := by
  have c := hf.continuous
  --> c : Continuous f
  have c' := hf.smooth.continuous_deriv (by simp)
  --> c' : Continuous (deriv f)
  let G := fun x => F+∫ r in a..x, u*r^2*f r
  have dG (x) : HasDerivAt G (u*x^2*f x) x :=
    ((Continuous.integral_hasStrictDerivAt (f:=fun r => u*r^2*f r) (by fun_prop) a x).hasDerivAt).const_add F
  let L := fun x k => p k+(x-a)*P k
  have dL (x k) : HasDerivAt (L · k) (P k) x := by
    simpa [L] using (((hasDerivAt_id x).sub_const a).mul_const (P k)).const_add (p k)
  let D := fun x y v => P 0*f x^2+2*P 1*f x*G x+P 2*G x^2+2*L y 0*f x*deriv f x+2*L y 1*(deriv f x*G x+u*v*f x^2)+2*L y 2*G x*(u*v)*f x
  have dQ (x) : HasDerivAt (fun x => QQ (L x) (f x) (G x)) (D x x (x^2)) x := by
    have df := (hf.differentiable x).hasDerivAt
    --> df : HasDerivAt f (deriv f x) x
    refine ((((dL x 0).fun_mul (df.fun_pow 2)).fun_add ((((dL x 1).const_mul 2).fun_mul df).fun_mul (dG x))).fun_add ((dL x 2).fun_mul ((dG x).fun_pow 2))).congr_deriv ?_
    --> ⊢ P 0 * f x ^ 2 + L x 0 * (↑2 * f x ^ (2 - 1) * deriv f x) + ((2 * P 1 * f x + 2 * L x 1 * deriv f x) * G x + 2 * L x 1 * f x * (u * x ^ 2 * f x)) + (P 2 * G x ^ 2 + L x 2 * (↑2 * G x ^ (2 - 1) * (u * x ^ 2 * f x))) = D x x (x ^ 2)
    simp only [D]; norm_num; /-> ⊢ P 0 * f x ^ 2 + L x 0 * (2 * f x * deriv f x) + … + (P 2 * G x ^ 2 + L x 2 * (2 * G x * (u * x ^ 2 * f x))) = P 0 * f x ^ 2 + 2 * P 1 * f x * G x + P 2 * G x ^ 2 + 2 * L x 0 * f x * deriv f x + 2 * L x 1 * (deriv f x * G x + u * x ^ 2 * f x ^ 2) + 2 * L x 2 * G x * (u * x ^ 2) * f x -/ ring
  have La : L a=p := by simp [L]
  have Lb : L b=q := (funext hq).symm
  have := intervalIntegral.sub_le_integral_of_hasDeriv_right_of_le (φ:=fun r => W*deriv f r^2-M*f r^2) hab (fun x _ => (dQ x).continuousAt.continuousWithinAt) (fun x _ => (dQ x).hasDerivWithinAt) (Continuous.integrableOn_Icc (by fun_prop)) (by
    --> ⊢ ∀ x ∈ Set.Ioo a b, D x x (x ^ 2) ≤ W * deriv f x ^ 2 - M * f x ^ 2
    intro x hx
    --> x : ℝ;  hx : x ∈ Set.Ioo a b
    have k (y) (hy : L y=p ∨ L y=q) : 0≤W*deriv f x^2-M*f x^2-D x y (x^2) :=
      aff (a:=a^2) (b:=b^2) (fun v => W*deriv f x^2-M*f x^2-D x y v) (by nlinarith [hx.1]) (by nlinarith [hx.1,hx.2]) (by intro v; simp only [D]; /-> y : ℝ;  hy : L y = p ∨ L y = q;  v : ℝ  ⊢ (long) -/ ring)
        (sub_nonneg.2 (marg_ok hW (h _ hy a (.inl rfl)) _ _ _)) (sub_nonneg.2 (marg_ok hW (h _ hy b (.inr rfl)) _ _ _))
    exact sub_nonneg.1 (aff (fun y => W*deriv f x^2-M*f x^2-D x y (x^2)) hx.1.le hx.2.le (by intro v; simp only [D,L]; ring) (k a (.inl La)) (k b (.inr Lb))))
  --> this : QQ (L b) (f b) (G b) - QQ (L a) (f a) (G a) ≤ ∫ (y : ℝ) in a..b, W * deriv f y ^ 2 - M * f y ^ 2
  simpa only [La,Lb,G,intervalIntegral.integral_same,add_zero] using this
def den (a l j : ℕ) (f : ℝ → ℝ) (r : ℝ) : ℝ := ww a j*(r^2*deriv f r^2+l*(l+1)*f r^2)-(mm a j*r^2+2*nZ a*r)*f r^2
lemma den_c {f} (hf : Test f) (a l j) : Continuous (den a l j f) := by
  have c := hf.continuous
  --> c : Continuous f
  have c' := hf.smooth.continuous_deriv (by simp)
  --> c' : Continuous (deriv f)
  unfold den; /-> ⊢ Continuous fun r => ww a j * (r ^ 2 * deriv f r ^ 2 + ↑l * (↑l + 1) * f r ^ 2) - (mm a j * r ^ 2 + 2 * nZ a * r) * f r ^ 2 -/ fun_prop
def St (a : ℕ) (c : ℕ → ℝ) (r : ℝ) : ℝ := ∑ j ∈ range NC, (Set.Ioc (rr a j) (rr a (j+1))).indicator (fun _ => c j) r
@[fun_prop] lemma St_m (a c) : Measurable (St a c) :=
  Finset.measurable_sum _ fun _ _ => measurable_const.indicator measurableSet_Ioc
lemma St_i (a c) : Integrable (St a c) :=
  integrable_finsetSum _ fun _ _ => (integrable_indicator_iff measurableSet_Ioc).2 continuous_const.integrableOn_Ioc
lemma ind_r (l h c : ℝ) (P : Space) : Rapid fun x : Space => (Set.Ioc l h).indicator (fun _ => c) ‖x-P‖ := by
  refine ⟨(measurable_const.indicator measurableSet_Ioc).comp (by fun_prop),fun n => ⟨(1+(|h|+‖P‖))^n*|c|,fun x => ?_⟩⟩
  --> n : ℕ;  x : Space
  --> ⊢ (1 + ‖x‖) ^ n * |(Set.Ioc l h).indicator (fun x => c) ‖x - P‖| ≤ (1 + (|h| + ‖P‖)) ^ n * |c|
  by_cases k : ‖x-P‖∈Set.Ioc l h
  --> k : ‖x - P‖ ∈ Set.Ioc l h
  · rw [Set.indicator_of_mem k]; gcongr; /-> ⊢ ‖x‖ ≤ |h| + ‖P‖ -/ linarith [k.2,le_abs_self h,norm_sub_norm_le x P]
  --> k : ‖x - P‖ ∉ Set.Ioc l h
  · rw [Set.indicator_of_notMem k,abs_zero,mul_zero]; /-> ⊢ 0 ≤ (1 + (|h| + ‖P‖)) ^ n * |c| -/ positivity
@[fun_prop] lemma St_r (a c) (P : Space) : Rapid fun x : Space => St a c ‖x-P‖ := Rapid.sum _ fun _ _ => ind_r _ _ _ _
@[fun_prop] lemma St_s (a c) (P : Space) : Slow fun x : Space => St a c ‖x-P‖ := (St_r a c P).slow
lemma th0 (R x) : timesHarmonic R 0 0 x = solidHarmonic 0 0 0*R ‖x‖ := by
  rw [mul_comm]; /-> ⊢ timesHarmonic R 0 0 x = R ‖x‖ * solidHarmonic 0 0 0 -/ simp [timesHarmonic,solidHarmonic,legendreFactor]
variable (H : Ra.Facts) {a : ℕ} (ha : a<12)
include H ha
lemma rmono {i j} (h : i≤j) (hj : j≤NC) : rr a i≤rr a j := by
  induction j,h using Nat.le_induction with
  --> hj : i ≤ NC  ⊢ rr a i ≤ rr a i
  | base => rfl
  --> ih : j ≤ NC → rr a i ≤ rr a j;  hj : j + 1 ≤ NC  ⊢ rr a i ≤ rr a (j + 1)
  | succ j h ih => exact (ih (by omega)).trans (H.2.1 a ha j hj).1.le
lemma rpos {j} (hj : j≤NC) : 0≤rr a j := (H.1 a ha).2.1.ge.trans (rmono H ha j.zero_le hj)
lemma chain {f : ℝ → ℝ} (hf : Test f) {l} (hl : l<2) {n} (h1 : 1≤n) (hn : n≤NC) :
    QQ (pp a l n) (f (rr a n)) (∑ j ∈ range n, ∫ r in rr a j..rr a (j+1), ul a l j*r^2*f r) ≤ ∑ j ∈ range n, ∫ r in rr a j..rr a (j+1), den a l j f r := by
  obtain ⟨N,r0,u0,Z,k⟩ := H.1 a ha
  --> N : 0 < NC;  r0 : rr a 0 = 0;  u0 : uu a 0 = 0;  Z : 0 < nZ a
  --> k : rr a 1 * (4 * nZ a ^ 2 / ww a 0 + |mm a 0|) ≤ 2 * nZ a
  have c := hf.continuous
  --> c : Continuous f
  have c' := hf.smooth.continuous_deriv (by simp)
  --> c' : Continuous (deriv f)
  induction n,h1 using Nat.le_induction with
  | base =>
    --> hn : 1 ≤ NC  ⊢ QQ (pp a l 1) (f (rr a 1)) (∑ j ∈ range 1, …) ≤ ∑ j ∈ range 1, …
    have w := (H.2.1 a ha 0 N).2.1
    --> w : 0 < ww a 0
    have dQ (x) := (((hasDerivAt_pow 2 x).const_mul (-2*nZ a)).fun_mul ((hf.differentiable x).hasDerivAt.fun_pow 2))
    --> dQ : ∀ (x : ℝ), HasDerivAt (fun i => -2 * nZ a * i ^ 2 * f i ^ 2) (-2 * nZ a * (↑2 * x ^ (2 - 1)) * f x ^ 2 + -2 * nZ a * x ^ 2 * (↑2 * f x ^ (2 - 1) * deriv f x)) x
    have := intervalIntegral.sub_le_integral_of_hasDeriv_right_of_le (rpos H ha hn) (fun x _ => (dQ x).continuousAt.continuousWithinAt) (fun x _ => (dQ x).hasDerivWithinAt) (den_c hf a l 0).integrableOn_Icc (by
      --> ⊢ ∀ x ∈ Set.Ioo 0 (rr a 1), -2 * nZ a * (↑2 * x ^ (2 - 1)) * f x ^ 2 + -2 * nZ a * x ^ 2 * (↑2 * f x ^ (2 - 1) * deriv f x) ≤ den a l 0 f x
      rintro x ⟨x0,x1⟩
      --> x : ℝ;  x0 : 0 < x;  x1 : x < rr a 1
      have k1 : x*(4*nZ a^2/ww a 0+mm a 0)≤2*nZ a :=
        calc _ ≤ x*(4*nZ a^2/ww a 0+|mm a 0|) := by gcongr; /-> ⊢ mm a 0 ≤ |mm a 0| -/ exact le_abs_self _
             _ ≤ _ := le_trans (by gcongr) k
      have k2 := sub_nonneg.2 k1
      --> k2 : 0 ≤ 2 * nZ a - x * (4 * nZ a ^ 2 / ww a 0 + mm a 0)
      have : 0≤(2*nZ a-x*(4*nZ a^2/ww a 0+mm a 0))*x*f x^2+x^2*(ww a 0*deriv f x+2*nZ a*f x)^2/ww a 0+ww a 0*l*(l+1)*f x^2 := by positivity
      rw [← sub_nonneg]; refine this.trans_eq ?_; norm_num [den]; field_simp; /-> ⊢ x * ((2 * nZ a * ww a 0 - x * (nZ a ^ 2 * 4 + ww a 0 * mm a 0)) * f x ^ 2 + x * (ww a 0 * deriv f x + 2 * nZ a * f x) ^ 2) + ww a 0 ^ 2 * f x ^ 2 * ↑l * (↑l + 1) = ww a 0 * (ww a 0 * (x ^ 2 * deriv f x ^ 2 + f x ^ 2 * ↑l * (↑l + 1)) - x * f x ^ 2 * (x * mm a 0 + 2 * nZ a) - 2 ^ 2 * nZ a * x * f x * (-f x + -(x * deriv f x))) -/ ring)
    --> this : -2 * nZ a * rr a 1 ^ 2 * f (rr a 1) ^ 2 - -2 * nZ a * 0 ^ 2 * f 0 ^ 2 ≤ ∫ (y : ℝ) in 0..rr a 1, den a l 0 f y
    have e := mul_le_mul_of_nonneg_right (H.2.2.2.1 a ha l hl).1 (sq_nonneg (f (rr a 1)))
    --> e : pp a l 1 0 * f (rr a 1) ^ 2 ≤ -2 * nZ a * rr a 1 ^ 2 * f (rr a 1) ^ 2
    simp [QQ,ul,u0,r0] at this ⊢
    --> this : -(2 * nZ a * rr a 1 ^ 2 * f (rr a 1) ^ 2) ≤ ∫ (y : ℝ) in 0..rr a 1, den a l 0 f y
    --> ⊢ pp a l 1 0 * f (rr a 1) ^ 2 ≤ ∫ (r : ℝ) in 0..rr a 1, den a l 0 f r
    linarith
  | succ n h1 ih =>
    --> ih : n ≤ NC → QQ (pp a l n) (f (rr a n)) (∑ j ∈ range n, ∫ (r : ℝ) in rr a j..rr a (j + 1), ul a l j * r ^ 2 * f r) ≤ ∑ j ∈ range n, ∫ (r : ℝ) in rr a j..rr a (j + 1), den a l j f r
    --> hn : n + 1 ≤ NC
    --> ⊢ QQ (pp a l (n + 1)) (f (rr a (n + 1))) (∑ j ∈ range (n + 1), …) ≤ ∑ j ∈ range (n + 1), …
    obtain ⟨lt,w,-⟩ := H.2.1 a ha n hn
    --> lt : rr a n < rr a (n + 1);  w : 0 < ww a n
    have r : 0<rr a n := (r0 ▸ (H.2.1 a ha 0 N).1).trans_le (rmono H ha h1 (by omega))
    have m := fun e he d hd => (H.2.2.1 a ha l hl n hn e he d hd).resolve_left (by omega)
    --> m : ∀ e < 2, ∀ d < 2, 0 < marg (cW a n) (cM a l n) (slo a l n 0) (slo a l n 1) (slo a l n 2) (pp a l (n + e) 0) (pp a l (n + e) 1) (pp a l (n + e) 2) (ul a l n * rr a (n + d) ^ 2)
    have A := cell hf (W:=cW a n) (M:=cM a l n) (u:=ul a l n) (p:=pp a l n) (q:=pp a l (n+1)) (P:=slo a l n) r.le lt.le (by unfold cW; /-> ⊢ 0 < ww a n * rr a n ^ 2 -/ positivity)
      (by intro k; have := sub_pos.2 lt; unfold slo; field_simp; /-> k : ℕ;  this : 0 < rr a (n + 1) - rr a n  ⊢ pp a l (n + 1) k = pp a l n k + (pp a l (n + 1) k - pp a l n k) -/ ring)
      (by rintro z (rfl|rfl) y (rfl|rfl)
          --> ⊢ 0 < marg (cW a n) (cM a l n) (slo a l n 0) (slo a l n 1) (slo a l n 2) (pp a l n 0) (pp a l n 1) (pp a l n 2) (ul a l n * rr a n ^ 2)
          exacts [m 0 (by omega) 0 (by omega),m 0 (by omega) 1 (by omega),m 1 (by omega) 0 (by omega),m 1 (by omega) 1 (by omega)])
      (∑ j ∈ range n, ∫ r in rr a j..rr a (j+1), ul a l j*r^2*f r)
    --> A : QQ (pp a l (n + 1)) (f (rr a (n + 1))) ((∑ j ∈ range n, ∫ (r : ℝ) in rr a j..rr a (j + 1), ul a l j * r ^ 2 * f r) + ∫ (r : ℝ) in rr a n..rr a (n + 1), ul a l n * r ^ 2 * f r) - QQ (pp a l n) (f (rr a n)) (∑ j ∈ range n, ∫ (r : ℝ) in rr a j..rr a (j + 1), ul a l j * r ^ 2 * f r) ≤ ∫ (r : ℝ) in rr a n..rr a (n + 1), cW a n * deriv f r ^ 2 - cM a l n * f r ^ 2
    have B := intervalIntegral.integral_mono_on (μ:=volume) (f:=fun r => cW a n*deriv f r^2-cM a l n*f r^2) lt.le (Continuous.intervalIntegrable (by fun_prop) _ _) ((den_c hf a l n).intervalIntegrable _ _) (by
      --> ⊢ ∀ x ∈ Set.Icc (rr a n) (rr a (n + 1)), cW a n * deriv f x ^ 2 - cM a l n * f x ^ 2 ≤ den a l n f x
      rintro x ⟨x0,x1⟩
      --> x : ℝ;  x0 : rr a n ≤ x;  x1 : x ≤ rr a (n + 1)
      have s0 : rr a n^2≤x^2 := by gcongr
      have s1 : x^2≤rr a (n+1)^2 := by gcongr; /-> ⊢ 0 ≤ x -/ linarith
      have s : mm a n*x^2 ≤ max (mm a n*rr a n^2) (mm a n*rr a (n+1)^2) := by
        rcases le_total 0 (mm a n) with k|k
        --> k : 0 ≤ mm a n
        exacts [le_max_of_le_right (mul_le_mul_of_nonneg_left s1 k),le_max_of_le_left (mul_le_mul_of_nonpos_left s0 k)]
      unfold cW cM den
      --> ⊢ ww a n * rr a n ^ 2 * deriv f x ^ 2 - (2 * nZ a * rr a (n + 1) + max (mm a n * rr a n ^ 2) (mm a n * rr a (n + 1) ^ 2) - ↑l * (↑l + 1) * ww a n) * f x ^ 2 ≤ ww a n * (x ^ 2 * deriv f x ^ 2 + ↑l * (↑l + 1) * f x ^ 2) - (mm a n * x ^ 2 + 2 * nZ a * x) * f x ^ 2
      linear_combination (ww a n*deriv f x^2)*s0+f x^2*s+(2*nZ a*f x^2)*x1)
    --> B : ∫ (u : ℝ) in rr a n..rr a (n + 1), cW a n * deriv f u ^ 2 - cM a l n * f u ^ 2 ≤ ∫ (u : ℝ) in rr a n..rr a (n + 1), den a l n f u
    rw [sum_range_succ,sum_range_succ]; /-> ⊢ QQ (pp a l (n + 1)) (f (rr a (n + 1))) ((∑ x ∈ range n, ∫ (r : ℝ) in rr a x..rr a (x + 1), ul a l x * r ^ 2 * f r) + ∫ (r : ℝ) in rr a n..rr a (n + 1), ul a l n * r ^ 2 * f r) ≤ (∑ x ∈ range n, ∫ (r : ℝ) in rr a x..rr a (x + 1), den a l x f r) + ∫ (r : ℝ) in rr a n..rr a (n + 1), den a l n f r -/ linarith [ih (by omega)]
lemma pick {j r} (hj : j<NC) (hr : r∈Set.Ioc (rr a j) (rr a (j+1))) (g : ℕ → ℝ → ℝ) :
    ∑ i ∈ range NC, (Set.Ioc (rr a i) (rr a (i+1))).indicator (g i) r = g j r := by
  rw [sum_eq_single_of_mem j (mem_range.2 hj),Set.indicator_of_mem hr]
  --> ⊢ ∀ b ∈ range NC, b ≠ j → (Set.Ioc (rr a b) (rr a (b + 1))).indicator (g b) r = 0
  intro i hi ne
  --> i : ℕ;  hi : i ∈ range NC;  ne : i ≠ j  ⊢ (Set.Ioc (rr a i) (rr a (i + 1))).indicator (g i) r = 0
  refine Set.indicator_of_notMem (fun h => ?_) _
  --> h : r ∈ Set.Ioc (rr a i) (rr a (i + 1))  ⊢ False
  rcases ne.lt_or_gt with k|k
  --> k : i < j
  · linarith [rmono H ha (i:=i+1) k hj.le,h.2,hr.1]
  --> k : j < i
  · linarith [rmono H ha (i:=j+1) k (mem_range.1 hi).le,h.1,hr.2]
lemma loc (r : ℝ) : (∃ j<NC, r∈Set.Ioc (rr a j) (rr a (j+1)) ∧ ∀ c, St a c r=c j) ∨
    ((r≤0 ∨ rr a NC<r) ∧ (∀ j<NC, r∉Set.Ioc (rr a j) (rr a (j+1))) ∧ ∀ c, St a c r=0) := by
  by_cases h : ∃ j<NC, r∈Set.Ioc (rr a j) (rr a (j+1))
  --> h : ∃ j < NC, r ∈ Set.Ioc (rr a j) (rr a (j + 1))
  · obtain ⟨j,hj,hr⟩ := h
    --> j : ℕ;  hj : j < NC;  hr : r ∈ Set.Ioc (rr a j) (rr a (j + 1))
    exact .inl ⟨j,hj,hr,fun c => pick H ha hj hr _⟩
  --> h : ¬∃ j < NC, r ∈ Set.Ioc (rr a j) (rr a (j + 1))
  have k := fun j hj hr => h ⟨j,hj,hr⟩
  --> k : ∀ j < NC, r ∈ Set.Ioc (rr a j) (rr a (j + 1)) → False
  refine .inr ⟨(le_or_gt r 0).imp id fun p => ?_,k,fun c => sum_eq_zero fun j hj => Set.indicator_of_notMem (k j (mem_range.1 hj)) _⟩
  --> p : 0 < r  ⊢ rr a NC < r
  suffices ∀ n≤NC, rr a n<r from this _ le_rfl
  --> ⊢ ∀ n ≤ NC, rr a n < r
  intro n hn
  --> n : ℕ;  hn : n ≤ NC
  induction n with
  --> hn : 0 ≤ NC  ⊢ rr a 0 < r
  | zero => rwa [(H.1 a ha).2.1]
  --> ih : n ≤ NC → rr a n < r;  hn : n + 1 ≤ NC  ⊢ rr a (n + 1) < r
  | succ n ih => exact not_le.1 fun q => k n hn ⟨ih (by omega),q⟩
lemma split_int (G : ℝ → ℝ) (g : ℕ → ℝ → ℝ) (c : ∀ j, Continuous (g j))
    (h1 : ∀ j, ∀ r>0, (∀ c, St a c r=c j) → G r=g j r) (h0 : ∀ r, (∀ c, St a c r=0) → G r=0) :
    ∫ r in Set.Ioi 0, G r = ∑ j ∈ range NC, ∫ r in rr a j..rr a (j+1), g j r := by
  rw [setIntegral_congr_fun (g:=fun r => ∑ i ∈ range NC, (Set.Ioc (rr a i) (rr a (i+1))).indicator (g i) r) measurableSet_Ioi,integral_finsetSum]
  --> ⊢ ∑ i ∈ range NC, ∫ (a_1 : ℝ) in Set.Ioi 0, (Set.Ioc (rr a i) (rr a (i + 1))).indicator (g i) a_1 ∂volume = …
  · refine sum_congr rfl fun j hj => ?_
    --> j : ℕ;  hj : j ∈ range NC
    --> ⊢ ∫ (a_1 : ℝ) in Set.Ioi 0, (Set.Ioc (rr a j) (rr a (j + 1))).indicator (g j) a_1 ∂volume = …
    have hj := mem_range.1 hj
    --> hj : j < NC
    rw [setIntegral_indicator measurableSet_Ioc,intervalIntegral.integral_of_le (H.2.1 a ha j hj).1.le,Set.inter_eq_right.2]
    --> ⊢ Set.Ioc (rr a j) (rr a (j + 1)) ⊆ Set.Ioi 0
    exact fun x hx => (rpos H ha hj.le).trans_lt hx.1
  --> ⊢ ∀ i ∈ range NC, Integrable ((Set.Ioc (rr a i) (rr a (i + 1))).indicator (g i)) (volume.restrict (Set.Ioi 0))
  · exact fun j _ => (integrable_indicator_iff measurableSet_Ioc).2 (c j).integrableOn_Ioc
  --> ⊢ Set.EqOn G (fun r => ∑ i ∈ range NC, (Set.Ioc (rr a i) (rr a (i + 1))).indicator (g i) r) (Set.Ioi 0)
  · intro r p
    --> r : ℝ;  p : r ∈ Set.Ioi 0
    --> ⊢ G r = (fun r => ∑ i ∈ range NC, (Set.Ioc (rr a i) (rr a (i + 1))).indicator (g i) r) r
    rcases loc H ha r with ⟨j,hj,hr,e⟩|⟨-,k,e⟩
    --> j : ℕ;  hj : j < NC;  hr : r ∈ Set.Ioc (rr a j) (rr a (j + 1));  e : ∀ (c : ℕ → ℝ), St a c r = c j
    · exact (h1 j r p e).trans (pick H ha hj hr g).symm
    --> k : ∀ j < NC, r ∉ Set.Ioc (rr a j) (rr a (j + 1));  e : ∀ (c : ℕ → ℝ), St a c r = 0
    · exact (h0 r e).trans (sum_eq_zero fun j hj => Set.indicator_of_notMem (k j (mem_range.1 hj)) _).symm
def vv (a : ℕ) (r : ℝ) := -St a (mm a) r-St a (fun _ => 2*nZ a) r*(1/r)
lemma radial_ok {f : ℝ → ℝ} (hf : Test f) {l} (hl : l<2) :
    -(∑ j ∈ range NC, ∫ r in rr a j..rr a (j+1), ul a l j*r^2*f r)^2 ≤ radialEnergy (fun r => 2*St a (ww a) r) (vv a) l f := by
  rw [radialEnergy,split_int H ha _ (fun j => den a l j f) (den_c hf a l)]
  --> ⊢ … ≤ ∑ j ∈ range NC, ∫ (r : ℝ) in rr a j..rr a (j + 1), den a l j f r
  · obtain ⟨-,p,s,t⟩ := H.2.2.2.1 a ha l hl
    --> p : pp a l NC 0 = 0;  s : pp a l NC 1 = 0;  t : pp a l NC 2 = -1
    simpa [QQ,p,s,t] using chain H ha hf hl (H.1 a ha).1 le_rfl
  --> ⊢ ∀ (j : ℕ), ∀ r > 0, (∀ (c : ℕ → ℝ), St a c r = c j) → 2 * St a (ww a) r * ((r ^ 2 * deriv f r ^ 2 + ↑l * (↑l + 1) * f r ^ 2) / 2) + r ^ 2 * vv a r * f r ^ 2 = den a l j f r
  · intro j r p e; simp only [vv,den,e]; field_simp; /-> j : ℕ;  r : ℝ;  p : r > 0;  e : ∀ (c : ℕ → ℝ), St a c r = c j  ⊢ ww a j * … + r * f r ^ 2 * (-(r * mm a j) - 2 * nZ a) = ww a j * (r ^ 2 * deriv f r ^ 2 + ↑l * (↑l + 1) * f r ^ 2) - r * f r ^ 2 * (r * mm a j + 2 * nZ a) -/ ring
  --> ⊢ ∀ (r : ℝ), (∀ (c : ℕ → ℝ), St a c r = 0) → 2 * St a (ww a) r * ((r ^ 2 * deriv f r ^ 2 + ↑l * (↑l + 1) * f r ^ 2) / 2) + r ^ 2 * vv a r * f r ^ 2 = 0
  · intro r e; /-> r : ℝ;  e : ∀ (c : ℕ → ℝ), St a c r = 0 -/ simp [vv,e]
def UU (a : ℕ) (x : Space) := timesHarmonic (St a (uu a)) 0 0 (x-nP a)
lemma atom_ok {f : Space → ℝ} (hf : Test f) :
    -(∫ x, f x*UU a x)^2 ≤ ∫ x, St a (ww a) ‖x-nP a‖*gradSq f x+vv a ‖x-nP a‖*f x^2 := by
  have A := sum_radialEnergy_le (w:=fun r => 2*St a (ww a) r) (v:=vv a) (nP a) 1 hf
    (by intro r _
        --> r : ℝ;  a✝ : r > 0  ⊢ 0 ≤ 2 * St a (ww a) r
        rcases loc H ha r with ⟨j,hj,hr,e⟩|⟨-,k,e⟩
        --> j : ℕ;  hj : j < NC;  hr : r ∈ Set.Ioc (rr a j) (rr a (j + 1));  e : ∀ (c : ℕ → ℝ), St a c r = c j
        · simp [e,(H.2.1 a ha j hj).2.1.le]
        --> k : ∀ j < NC, r ∉ Set.Ioc (rr a j) (rr a (j + 1));  e : ∀ (c : ℕ → ℝ), St a c r = 0
        · simp [e]) ((St_i _ _).const_mul 2).locallyIntegrable
    (by have : (fun r => r^2*vv a r) = fun r => (-r^2)*St a (mm a) r-r*St a (fun _ => 2*nZ a) r := by
          ext r; unfold vv; by_cases h : r=0
          --> r : ℝ;  h : r = 0  ⊢ r ^ 2 * (-St a (mm a) r - St a (fun x => 2 * nZ a) r * (1 / r)) = …
          · simp [h]
          --> r : ℝ;  h : ¬r = 0  ⊢ r ^ 2 * (-St a (mm a) r - St a (fun x => 2 * nZ a) r * (1 / r)) = …
          · field_simp
        --> this : (fun r => r ^ 2 * vv a r) = fun r => -r ^ 2 * St a (mm a) r - r * St a (fun x => 2 * nZ a) r
        --> ⊢ LocallyIntegrable (fun r => r ^ 2 * vv a r) volume
        rw [this,locallyIntegrable_iff]
        --> ⊢ ∀ (k : Set ℝ), IsCompact k → IntegrableOn (fun r => -r ^ 2 * St a (mm a) r - r * St a (fun x => 2 * nZ a) r) k volume
        exact fun K k => ((St_i _ _).integrableOn.continuousOn_mul (by fun_prop) k).sub ((St_i _ _).integrableOn.continuousOn_mul (by fun_prop) k))
    (by fun_prop) (by unfold vv; fun_prop) (fun R h => by simpa [ul] using radial_ok H ha h (l:=1) (by omega))
  --> A : ∑ l ∈ range 1, ∑ m ∈ Icc (-↑l) ↑l, radialEnergy (fun r => 2 * St a (ww a) r) (vv a) l (partialWave (nP a) l m f) ≤ ∫ (x : Space), 2 * St a (ww a) ‖x - nP a‖ * (gradSq f x / 2) + vv a ‖x - nP a‖ * f x ^ 2
  have B := radial_ok H ha (test_partialWave hf (nP a) 0 0) (l:=0) (by omega)
  --> B : -(∑ j ∈ range NC, ∫ (r : ℝ) in rr a j..rr a (j + 1), ul a 0 j * r ^ 2 * partialWave (nP a) 0 0 f r) ^ 2 ≤ radialEnergy (fun r => 2 * St a (ww a) r) (vv a) 0 (partialWave (nP a) 0 0 f)
  have C := integral_timesHarmonic_mul (R:=St a (uu a)) (l:=0) (m:=0) (f:=f) (nP a) (by simp only [th0]; /-> ⊢ Integrable (fun x => solidHarmonic 0 0 0 * St a (uu a) ‖x - nP a‖ * f x) volume -/ fun_prop)
  --> C : ∫ (x : Space), timesHarmonic (St a (uu a)) 0 0 (x - nP a) * f x = ∫ (r : ℝ) in Set.Ioi 0, r ^ 2 * (St a (uu a) r * partialWave (nP a) 0 0 f r)
  rw [split_int H ha _ (fun j r => ul a 0 j*r^2*partialWave (nP a) 0 0 f r) (fun j => by have := (test_partialWave hf (nP a) 0 0).continuous; /-> j : ℕ;  this : Continuous (partialWave (nP a) 0 0 f)  ⊢ Continuous fun r => ul a 0 j * r ^ 2 * partialWave (nP a) 0 0 f r -/ fun_prop)
    (by intro j r _ e; simp [e,ul]; ring) (by intro r e; simp [e])] at C
  --> C : … = ∑ j ∈ range NC, ∫ (r : ℝ) in rr a j..rr a (j + 1), ul a 0 j * r ^ 2 * partialWave (nP a) 0 0 f r
  rw [← C] at B
  --> B : -(∫ (x : Space), timesHarmonic (St a (uu a)) 0 0 (x - nP a) * f x) ^ 2 ≤ …
  have e (x y : ℝ) : 2*x*(y/2)=x*y := by ring
  simp [e] at A
  --> A : radialEnergy (fun r => 2 * St a (ww a) r) (vv a) 0 (partialWave (nP a) 0 0 f) ≤ ∫ (x : Space), St a (ww a) ‖x - nP a‖ * gradSq f x + vv a ‖x - nP a‖ * f x ^ 2
  simpa only [UU,mul_comm (f _)] using B.trans A
lemma UU_norm : ∫ x, UU a x^2 = unorm a := by
  simp only [UU,sq]
  --> ⊢ ∫ (x : Space), timesHarmonic (St a (uu a)) 0 0 (x - nP a) * timesHarmonic (St a (uu a)) 0 0 (x - nP a) = unorm a
  rw [integral_sub_right_eq_self (fun x => timesHarmonic (St a (uu a)) 0 0 x*timesHarmonic (St a (uu a)) 0 0 x),integral_timesHarmonic_mul_timesHarmonic (by simp) (by simp),if_pos ⟨rfl,rfl⟩,
    split_int H ha _ (fun j r => uu a j^2*r^2) (by fun_prop) (by intro j r _ e; simp only [e]; ring) (by intro r e; /-> r : ℝ;  e : ∀ (c : ℕ → ℝ), St a c r = 0  ⊢ r ^ 2 * (St a (uu a) r * St a (uu a) r) = 0 -/ simp [e])]
  --> ⊢ ∑ j ∈ range NC, ∫ (r : ℝ) in rr a j..rr a (j + 1), uu a j ^ 2 * r ^ 2 = unorm a
  · norm_num [unorm]
  --> ⊢ Integrable (fun x => timesHarmonic (St a (uu a)) 0 0 x * timesHarmonic (St a (uu a)) 0 0 x) volume
  · have := St_r a (uu a) 0
    --> this : Rapid fun x => St a (uu a) ‖x - 0‖
    simp only [sub_zero] at this
    --> this : Rapid fun x => St a (uu a) ‖x‖
    simp only [th0]; /-> ⊢ Integrable (fun x => solidHarmonic 0 0 0 * St a (uu a) ‖x‖ * (solidHarmonic 0 0 0 * St a (uu a) ‖x‖)) volume -/ exact ((this.const_mul _).mul_slow (this.const_mul _).slow).integrable
end
end

-- Module El
section
noncomputable section
open QM Numerics Finset
lemma CC_i {f g : Space → ℝ} (hf : Rapid f) (hg : Rapid g) : Integrable fun x => ∫ y, f x*g y/‖x-y‖ := (Electrostatics.integrable hf hg).integral_prod_left
lemma CC_in (f g : Space → ℝ) (x) : ∫ y, f x*g y/‖x-y‖ = (∫ y, g y/‖y-x‖)*f x := by
  rw [← integral_mul_const]; congr 1; ext y; rw [norm_sub_rev]; /-> y : Space  ⊢ f x * g y / ‖y - x‖ = g y / ‖y - x‖ * f x -/ ring
lemma CC_s {f g : Space → ℝ} (hf : Rapid f) (hg : Rapid g) : CC f g=CC g f :=
  (posKernel_coulomb (u := ![f, g]) (Fin.forall_fin_two.2 ⟨hf, hg⟩)).symm 0 1
lemma qexp (f : Fin 18 → Space → ℝ) (hf : ∀ i, Test (f i)) {V : Space → ℝ} (hV : Weight V) (c : Fin 18 → ℝ) :
    ∫ y, V y*(∑ i, c i*f i y)^2 = ∑ i, ∑ j, (∫ y, V y*(f i y*f j y))*(c i*c j) := by
  have this (y) : V y*(∑ i, c i*f i y)^2=∑ i, ∑ j, V y*(f i y*f j y)*(c i*c j) := by
    rw [sq,sum_mul_sum]; simp only [mul_sum]; congr! 2; /-> x✝¹ : Fin 18;  a✝¹ : x✝¹ ∈ univ;  x✝ : Fin 18;  a✝ : x✝ ∈ univ  ⊢ V y * (c x✝¹ * f x✝¹ y * (c x✝ * f x✝ y)) = V y * (f x✝¹ y * f x✝ y) * (c x✝¹ * c x✝) -/ ring
  simp (disch := intros; fun_prop) only [this,integral_finsetSum,integral_mul_const]
lemma qtr {φ : Fin 18 → Space → ℝ} (h : AreOrbitals φ) (f : Fin 18 → Space → ℝ) (hf : ∀ i, Test (f i)) {V : Space → ℝ} (hV : Weight V) :
    Integrable (fun x => ∫ y, V y*(∑ i, φ i x*f i y)^2) ∧ ∫ x, ∫ y, V y*(∑ i, φ i x*f i y)^2 = ∑ i, ∫ y, V y*f i y^2 := by
  have t (i) : Test (φ i) := ⟨(h.1 i).1,(h.1 i).2⟩
  simp only [qexp f hf hV]
  --> ⊢ Integrable (fun x => ∑ i, ∑ j, (∫ (y : Space), V y * (f i y * f j y)) * (φ i x * φ j x)) volume ∧ ∫ (x : Space), ∑ i, ∑ j, (∫ (y : Space), V y * (f i y * f j y)) * (φ i x * φ j x) = ∑ i, ∫ (y : Space), V y * f i y ^ 2
  refine ⟨by fun_prop,?_⟩
  --> ⊢ ∫ (x : Space), ∑ i, ∑ j, (∫ (y : Space), V y * (f i y * f j y)) * (φ i x * φ j x) = ∑ i, ∫ (y : Space), V y * f i y ^ 2
  simp (disch := intros; fun_prop) only [integral_finsetSum,integral_const_mul,h.2]
  --> ⊢ (∑ x, ∑ x_1, (∫ (y : Space), V y * (f x y * f x_1 y)) * if x = x_1 then 1 else 0) = ∑ i, ∫ (y : Space), V y * f i y ^ 2
  simp [sq]
lemma exch {φ : Fin 18 → Space → ℝ} (h : AreOrbitals φ) {a e : Space → ℝ} (ha : Weight a) (he : Weight e) (k : ∀ x, 0<e x ∧ (1/2)^2/e x≤a x) :
    ∑ i, ∑ j, CC (fun x => φ i x*φ j x) (fun x => φ i x*φ j x) ≤ ∑ i, ((∫ x, e x*gradSq (φ i) x)+∫ x, a x*φ i x^2) := by
  have t (i) : Test (φ i) := ⟨(h.1 i).1,(h.1 i).2⟩
  have r (i j) : Rapid fun x => φ i x*φ j x := by fun_prop
  have I (i j) := CC_i (r i j) (r i j)
  --> I : ∀ (i j : Fin 18), Integrable (fun x => ∫ (y : Space), φ i x * φ j x * (φ i y * φ j y) / ‖x - y‖) volume
  have I2 (i) := integrable_finsetSum univ fun j _ => I i j
  --> I2 : ∀ (i : Fin 18), Integrable (fun a => ∑ i_1, ∫ (y : Space), φ i a * φ i_1 a * (φ i y * φ i_1 y) / ‖a - y‖) volume
  have A := qtr h φ t ha
  --> A : Integrable (fun x => ∫ (y : Space), a y * (∑ i, φ i x * φ i y) ^ 2) volume ∧ ∫ (x : Space) (y : Space), a y * (∑ i, φ i x * φ i y) ^ 2 = ∑ i, ∫ (y : Space), a y * φ i y ^ 2
  have B (k) := qtr h (fun i => pd (QM.unit k) (φ i)) (fun i => by fun_prop) he
  --> B : ∀ (k : Fin 3), Integrable (fun x => ∫ (y : Space), e y * (∑ i, φ i x * pd (unit k) (φ i) y) ^ 2) volume ∧ ∫ (x : Space) (y : Space), e y * (∑ i, φ i x * pd (unit k) (φ i) y) ^ 2 = ∑ i, ∫ (y : Space), e y * pd (unit k) (φ i) y ^ 2
  have B2 := integrable_finsetSum univ fun k _ => (B k).1
  --> B2 : Integrable (fun a => ∑ i, ∫ (y : Space), e y * (∑ i_1, φ i_1 a * pd (unit i) (φ i_1) y) ^ 2) volume
  have G (f) (hf : Test f) : ∫ x, e x*gradSq f x=∑ k, ∫ x, e x*pd (QM.unit k) f x^2 := by
    simp (disch := intros; fun_prop) only [gradSq,mul_sum,integral_finsetSum]
  have := integral_mono (integrable_finsetSum univ fun i _ => I2 i) (B2.add A.1) (by
    --> ⊢ (fun a => ∑ i, ∑ i_1, ∫ (y : Space), φ i a * φ i_1 a * (φ i y * φ i_1 y) / ‖a - y‖) ≤ (fun a => ∑ i, ∫ (y : Space), e y * (∑ i_1, φ i_1 a * pd (unit i) (φ i_1) y) ^ 2) + fun x => ∫ (y : Space), a y * (∑ i, φ i x * φ i y) ^ 2
    intro x
    --> x : Space
    --> ⊢ (fun a => ∑ i, ∑ i_1, ∫ (y : Space), φ i a * φ i_1 a * (φ i y * φ i_1 y) / ‖a - y‖) x ≤ ((fun a => ∑ i, ∫ (y : Space), e y * (∑ i_1, φ i_1 a * pd (unit i) (φ i_1) y) ^ 2) + fun x => ∫ (y : Space), a y * (∑ i, φ i x * φ i y) ^ 2) x
    have T : Test fun y => ∑ i, φ i x*φ i y := by fun_prop
    have b := barta_radial (g:=fun _ => 1/2) (g':=fun _ => 0) (V:=fun y => 1/‖y-x‖-a y) T x Set.countable_empty continuousOn_const (fun r _ _ => hasDerivAt_const _ _) (by fun_prop) (by fun_prop) he (by fun_prop)
      (by rintro y r _ rfl; /-> y : Space;  a✝ : ‖y - x‖ > 0  ⊢ 0 ≤ e y ∧ (e y = 0 → 1 / 2 = 0) ∧ 1 / ‖y - x‖ - a y ≤ 0 + 2 * (1 / 2) / ‖y - x‖ - (1 / 2) ^ 2 / e y -/ exact ⟨(k y).1.le,fun z => absurd z (k y).1.ne',by have := (k y).2; norm_num at this ⊢; /-> this : 1 / 4 / e y ≤ a y  ⊢ ‖y - x‖⁻¹ ≤ ‖y - x‖⁻¹ - 1 / 4 / e y + a y -/ linarith⟩)
    --> b : ∫ (x_1 : Space), (1 / ‖x_1 - x‖ - a x_1) * (∑ i, φ i x * φ i x_1) ^ 2 ≤ ∫ (x_1 : Space), e x_1 * gradSq (fun y => ∑ i, φ i x * φ i y) x_1
    simp only [sub_mul] at b
    --> b : ∫ (x_1 : Space), 1 / ‖x_1 - x‖ * (∑ i, φ i x * φ i x_1) ^ 2 - a x_1 * (∑ i, φ i x * φ i x_1) ^ 2 ≤ …
    rw [integral_sub (by fun_prop) (by fun_prop),G _ T,qexp φ t (V:=fun y => 1/‖y-x‖) (by fun_prop)] at b
    --> b : ∑ i, ∑ j, (∫ (y : Space), 1 / ‖y - x‖ * (φ i y * φ j y)) * (φ i x * φ j x) - ∫ (a_1 : Space), a a_1 * (∑ i, φ i x * φ i a_1) ^ 2 ≤ ∑ k, ∫ (x_1 : Space), e x_1 * pd (unit k) (fun y => ∑ i, φ i x * φ i y) x_1 ^ 2
    have d (i) := (t i).differentiable
    --> d : ∀ (i : Fin 18), Differentiable ℝ (φ i)
    simp (disch := intros; fun_prop) only [pd_sum,pd_const_mul,one_div_mul_eq_div] at b
    --> b : ∑ x_1, ∑ x_2, (∫ (y : Space), φ x_1 y * φ x_2 y / ‖y - x‖) * (φ x_1 x * φ x_2 x) - … ≤ ∑ x_1, ∫ (x_2 : Space), e x_2 * (∑ x_3, φ x_3 x * pd (unit x_1) (φ x_3) x_2) ^ 2
    simp only [Pi.add_apply,fun i j => CC_in (fun x => φ i x*φ j x) (fun x => φ i x*φ j x) x]
    --> ⊢ ∑ x_1, ∑ x_2, (∫ (y : Space), φ x_1 y * φ x_2 y / ‖y - x‖) * (φ x_1 x * φ x_2 x) ≤ (∑ i, ∫ (y : Space), e y * (∑ i_1, φ i_1 x * pd (unit i) (φ i_1) y) ^ 2) + …
    linarith)
  --> this : ∫ (x : Space), ∑ i, ∑ i_1, ∫ (y : Space), φ i x * φ i_1 x * (φ i y * φ i_1 y) / ‖x - y‖ ≤ ∫ (x : Space), ((fun a => ∑ i, ∫ (y : Space), e y * (∑ i_1, φ i_1 a * pd (unit i) (φ i_1) y) ^ 2) + fun x => ∫ (y : Space), a y * (∑ i, φ i x * φ i y) ^ 2) x
  rw [integral_add' B2 A.1,A.2,integral_finsetSum _ fun i _ => I2 i,integral_finsetSum _ fun k _ => (B k).1] at this
  --> this : ∑ i, ∫ (a : Space), ∑ i_1, ∫ (y : Space), φ i a * φ i_1 a * (φ i y * φ i_1 y) / ‖a - y‖ ≤ (∑ i, ∫ (a : Space) (y : Space), …) + ∑ i, ∫ (y : Space), a y * φ i y ^ 2
  simp only [fun i => integral_finsetSum univ fun j _ => I i j,fun k => (B k).2] at this
  --> this : ∑ x, ∑ i, ∫ (a : Space) (y : Space), φ x a * φ i a * (φ x y * φ i y) / ‖a - y‖ ≤ (∑ x, ∑ i, ∫ (y : Space), e y * pd (unit x) (φ i) y ^ 2) + ∑ i, ∫ (y : Space), a y * φ i y ^ 2
  simp only [sum_add_distrib,fun i => G _ (t i)]
  --> ⊢ … ≤ (∑ x, ∑ k, ∫ (x_1 : Space), e x_1 * pd (unit k) (φ x) x_1 ^ 2) + ∑ x, ∫ (x_1 : Space), a x_1 * φ x x_1 ^ 2
  exact this.trans_eq (by rw [sum_comm])
def shc (h : ℝ) : ℝ := 3/(4*Real.pi*h^3*(1-0.999999^3))
def shell (h : ℝ) (P x : Space) : ℝ := (Set.Ioc (0.999999*h) h).indicator (fun _ => shc h) ‖x-P‖
@[fun_prop] lemma shell_r (h P) : Rapid (shell h P) := ind_r _ _ _ _
variable {h g : ℝ}
lemma shc_p (p : 0<h) : 0<shc h := by unfold shc; /-> ⊢ 0 < 3 / (4 * Real.pi * h ^ 3 * (1 - 0.999999 ^ 3)) -/ positivity
lemma shell_p (p : 0<h) (P x) : 0 ≤ shell h P x := Set.indicator_nonneg (fun _ _ => (shc_p p).le) _
lemma sh_one (p : 0<h) : ∫ r in (0.999999*h)..h, 4*Real.pi*r^2*shc h = 1 := by
  simp [shc]; field_simp; /-> ⊢ 3 = 2 + 1 -/ norm_num
lemma sh_int (p : 0<h) (G : ℝ → ℝ → ℝ) (z : ∀ r, G r 0=0) :
    ∫ r in Set.Ioi 0, G r ((Set.Ioc (0.999999*h) h).indicator (fun _ => shc h) r) = ∫ r in (0.999999*h)..h, G r (shc h) := by
  have this (r) : G r ((Set.Ioc (0.999999*h) h).indicator (fun _ => shc h) r)=(Set.Ioc (0.999999*h) h).indicator (fun r => G r (shc h)) r := by
    unfold Set.indicator; /-> ⊢ G r (if r ∈ Set.Ioc (0.999999 * h) h then (fun x => shc h) r else 0) = if r ∈ Set.Ioc (0.999999 * h) h then (fun r => G r (shc h)) r else 0 -/ split_ifs <;> simp [z]
  --> this : ∀ (r : ℝ), G r ((Set.Ioc (0.999999 * h) h).indicator (fun x => shc h) r) = (Set.Ioc (0.999999 * h) h).indicator (fun r => G r (shc h)) r
  simp only [this]
  --> ⊢ ∫ (r : ℝ) in Set.Ioi 0, … (fun r => G r (shc h)) r = …
  rw [setIntegral_indicator measurableSet_Ioc,intervalIntegral.integral_of_le (by linarith),Set.inter_eq_right.2]
  --> ⊢ Set.Ioc (0.999999 * h) h ⊆ Set.Ioi 0
  exact fun x hx => lt_trans (by positivity) hx.1
lemma sh_pot (p : 0<h) (P x) : 1/max h ‖x-P‖ ≤ ∫ y, shell h P y/‖y-x‖ ∧ ∫ y, shell h P y/‖y-x‖ ≤ 1/max (0.999999*h) ‖x-P‖ := by
  have I : Integrable fun y => shell h P y/‖y-x‖ := by fun_prop
  have c := shc_p p
  --> c : 0 < shc h
  unfold shell
  --> ⊢ 1 / max h ‖x - P‖ ≤ ∫ (y : Space), (Set.Ioc (0.999999 * h) h).indicator (fun x => shc h) ‖y - P‖ / ‖y - x‖ ∧ ∫ (y : Space), (Set.Ioc (0.999999 * h) h).indicator (fun x => shc h) ‖y - P‖ / ‖y - x‖ ≤ 1 / max (0.999999 * h) ‖x - P‖
  rw [newton_shells (measurable_const.indicator measurableSet_Ioc) P x I,sh_int p (fun r c => 4*Real.pi*r^2*c/max r ‖x-P‖) (by simp)]
  --> ⊢ 1 / max h ‖x - P‖ ≤ ∫ (r : ℝ) in 0.999999 * h..h, 4 * Real.pi * r ^ 2 * shc h / max r ‖x - P‖ ∧ ∫ (r : ℝ) in 0.999999 * h..h, 4 * Real.pi * r ^ 2 * shc h / max r ‖x - P‖ ≤ 1 / max (0.999999 * h) ‖x - P‖
  have e (m : ℝ) : 1/m=∫ r in (0.999999*h)..h, 4*Real.pi*r^2*shc h/m := by rw [intervalIntegral.integral_div,sh_one p]
  have l : 0.999999*h≤h := by linarith
  have J : IntervalIntegrable (fun r => 4*Real.pi*r^2*shc h/max r ‖x-P‖) volume (0.999999*h) h :=
    ContinuousOn.intervalIntegrable_of_Icc l (ContinuousOn.div (by fun_prop) (by fun_prop) fun r hr => (lt_max_of_lt_left (by linarith [hr.1])).ne')
  rw [e,e]
  --> ⊢ ∫ (r : ℝ) in 0.999999 * h..h, 4 * Real.pi * r ^ 2 * shc h / max h ‖x - P‖ ≤ … ∧ … ≤ ∫ (r : ℝ) in 0.999999 * h..h, 4 * Real.pi * r ^ 2 * shc h / max (0.999999 * h) ‖x - P‖
  refine ⟨intervalIntegral.integral_mono_on l (Continuous.intervalIntegrable (by fun_prop) _ _) J ?_,intervalIntegral.integral_mono_on l J (Continuous.intervalIntegrable (by fun_prop) _ _) ?_⟩
  --> ⊢ ∀ x_1 ∈ Set.Icc (0.999999 * h) h, 4 * Real.pi * x_1 ^ 2 * shc h / max h ‖x - P‖ ≤ 4 * Real.pi * x_1 ^ 2 * shc h / max x_1 ‖x - P‖
  all_goals
    rintro r ⟨a,b⟩
    have : 0<r := by linarith
    gcongr
lemma sh_mass (p : 0<h) (P) : ∫ x, shell h P x=1 := by
  unfold shell
  --> ⊢ ∫ (x : Space), (Set.Ioc (0.999999 * h) h).indicator (fun x => shc h) ‖x - P‖ = 1
  rw [(Transforms.radial P ((Set.Ioc (0.999999*h) h).indicator (fun _ => shc h)) (measurable_const.indicator measurableSet_Ioc)).integral]
  --> ⊢ ∫ (p : ℝ) in Set.Ioi 0, 4 * Real.pi * p ^ 2 * (Set.Ioc (0.999999 * h) h).indicator (fun x => shc h) p = 1
  exact (sh_int p (fun r c => 4*Real.pi*r^2*c) (by simp)).trans (sh_one p)
lemma sh_le (p : 0<h) (q : 0<g) (P Q) : CC (shell h P) (shell g Q) ≤ 1/(0.999999*g) := by
  refine (integral_mono (g:=fun x => 1/(0.999999*g)*shell h P x) (CC_i (shell_r _ _) (shell_r _ _)) (by fun_prop) fun x => ?_).trans_eq (by rw [integral_const_mul,sh_mass p,mul_one])
  --> x : Space
  --> ⊢ ∫ (y : Space), shell h P x * shell g Q y / ‖x - y‖ ≤ (fun x => 1 / (0.999999 * g) * shell h P x) x
  simp only [CC_in]
  --> ⊢ (∫ (y : Space), shell g Q y / ‖y - x‖) * shell h P x ≤ 1 / (0.999999 * g) * shell h P x
  exact mul_le_mul_of_nonneg_right ((sh_pot q Q x).2.trans (one_div_le_one_div_of_le (by positivity) (le_max_left _ _))) (shell_p p _ _)
lemma sh_pair (p : 0<h) (q : 0<g) (P Q) : CC (shell h P) (shell g Q) ≤ 1/max (0.999999*max h g) ‖Q-P‖ := by
  rcases le_total ‖Q-P‖ (0.999999*max h g) with k|k
  --> k : ‖Q - P‖ ≤ 0.999999 * max h g
  · rw [max_eq_left k]
    --> ⊢ CC (shell h P) (shell g Q) ≤ 1 / (0.999999 * max h g)
    rcases max_choice h g with e|e <;> rw [e]
    --> e : max h g = h  ⊢ CC (shell h P) (shell g Q) ≤ 1 / (0.999999 * h)
    · rw [CC_s (shell_r _ _) (shell_r _ _)]; /-> ⊢ CC (shell g Q) (shell h P) ≤ 1 / (0.999999 * h) -/ exact sh_le q p _ _
    --> e : max h g = g  ⊢ CC (shell h P) (shell g Q) ≤ 1 / (0.999999 * g)
    · exact sh_le p q _ _
  --> k : 0.999999 * max h g ≤ ‖Q - P‖
  rw [max_eq_right k]
  --> ⊢ CC (shell h P) (shell g Q) ≤ 1 / ‖Q - P‖
  refine le_trans ?_ ((sh_pot p P Q).2.trans (one_div_le_one_div_of_le (lt_of_lt_of_le (by positivity) k) (le_max_right _ _)))
  --> ⊢ CC (shell h P) (shell g Q) ≤ ∫ (y : Space), shell h P y / ‖y - Q‖
  refine integral_mono_ae (CC_i (shell_r _ _) (shell_r _ _)) (by fun_prop) ?_
  --> ⊢ (fun x => ∫ (y : Space), shell h P x * shell g Q y / ‖x - y‖) ≤ᵐ[volume] fun y => shell h P y / ‖y - Q‖
  filter_upwards [volume.ae_ne Q] with x hx
  --> x : Space;  hx : x ≠ Q  ⊢ ∫ (y : Space), shell h P x * shell g Q y / ‖x - y‖ ≤ shell h P x / ‖x - Q‖
  rw [CC_in,← one_div_mul_eq_div]
  --> ⊢ (∫ (y : Space), shell g Q y / ‖y - x‖) * shell h P x ≤ 1 / ‖x - Q‖ * shell h P x
  exact mul_le_mul_of_nonneg_right ((sh_pot q Q x).2.trans (one_div_le_one_div_of_le (norm_sub_pos_iff.2 hx) (le_max_right _ _))) (shell_p p _ _)
end
end

-- Module Lo
section
noncomputable section
open QM Numerics Finset
lemma enn : nuclearRepulsion nuclei=ENN := by rw [nuc,nuclearRepulsion_nucleiOf]; /-> ⊢ ∑ a ∈ range 12, ∑ b ∈ range a, nZ a * nZ b / √(∑ k ∈ range 3, (nX a k - nX b k) ^ 2) = ENN -/ rfl
lemma nd (a b) : ndist a b=‖nP a-nP b‖ := by
  unfold ndist; split_ifs with h
  --> h : a = b  ⊢ 0 = ‖nP a - nP b‖
  · simp [h]
  --> h : ¬a = b
  --> ⊢ √((nX a 0 - nX b 0) ^ 2 + (nX a 1 - nX b 1) ^ 2 + (nX a 2 - nX b 2) ^ 2) = ‖nP a - nP b‖
  · rw [← Real.sqrt_sq (norm_nonneg _),nsq]; /-> ⊢ … = √((nP a - nP b).ofLp 0 ^ 2 + (nP a - nP b).ofLp 1 ^ 2 + (nP a - nP b).ofLp 2 ^ 2) -/ simp [nP]
def sig (x : Space) := ∑ p ∈ range 12 ×ˢ range 120, ch p.1 p.2*shell (sh p.1 p.2) (nP p.1) x
lemma sig_r : Rapid sig := Rapid.sum _ fun _ _ => (shell_r _ _).const_mul _
def tot (c : ℕ → ℕ → ℝ) (x : Space) := ∑ a ∈ range 12, St a (c a) ‖x-nP a‖
@[fun_prop] lemma tot_w (c) : Weight (tot c) := by unfold tot; /-> ⊢ Weight fun x => ∑ a ∈ range 12, St a (c a) ‖x - nP a‖ -/ fun_prop
@[fun_prop] lemma vv_w (a) (P : Space) : Weight fun x : Space => vv a ‖x-P‖ := by unfold vv; /-> ⊢ Weight fun x => -St a (mm a) ‖x - P‖ - St a (fun x => 2 * nZ a) ‖x - P‖ * (1 / ‖x - P‖) -/ fun_prop
def VT (x : Space) := ∑ a ∈ range 12, vv a ‖x-nP a‖
@[fun_prop] lemma VT_w : Weight VT := by unfold VT; /-> ⊢ Weight fun x => ∑ a ∈ range 12, vv a ‖x - nP a‖ -/ fun_prop
variable (H : Ra.Facts)
include H
lemma sig_self : CC sig sig≤ESS := by
  unfold CC sig ESS
  --> ⊢ ∫ (x : Space) (y : Space), ((∑ p ∈ range 12 ×ˢ range 120, ch p.1 p.2 * shell (sh p.1 p.2) (nP p.1) x) * ∑ p ∈ range 12 ×ˢ range 120, ch p.1 p.2 * shell (sh p.1 p.2) (nP p.1) y) / ‖x - y‖ ≤ ∑ a ∈ range 12, ∑ k ∈ range 120, ch a k * ∑ b ∈ range 12, ∑ l ∈ range 120, ch b l * (1 / max (0.999999 * max (sh a k) (sh b l)) (ndist b a))
  rw [repulsion_sum_sum _ _ _ _ (fun _ _ => shell_r _ _) (fun _ _ => shell_r _ _)]
  --> ⊢ ∑ i ∈ range 12 ×ˢ range 120, ch i.1 i.2 * ∑ j ∈ range 12 ×ˢ range 120, ch j.1 j.2 * ∫ (x : Space) (y : Space), shell (sh i.1 i.2) (nP i.1) x * shell (sh j.1 j.2) (nP j.1) y / ‖x - y‖ ≤ …
  simp only [sum_product,nd]
  --> ⊢ ∑ x ∈ range 12, ∑ x_1 ∈ range 120, ch x x_1 * ∑ x_2 ∈ range 12, ∑ x_3 ∈ range 120, ch x_2 x_3 * ∫ (x_4 : Space) (y : Space), shell (sh x x_1) (nP x) x_4 * shell (sh x_2 x_3) (nP x_2) y / ‖x_4 - y‖ ≤ ∑ x ∈ range 12, ∑ x_1 ∈ range 120, ch x x_1 * ∑ x_2 ∈ range 12, ∑ x_3 ∈ range 120, ch x_2 x_3 * (1 / max (0.999999 * max (sh x x_1) (sh x_2 x_3)) ‖nP x_2 - nP x‖)
  refine sum_le_sum fun a ha => sum_le_sum fun k hk => ?_
  --> a : ℕ;  ha : a ∈ range 12;  k : ℕ;  hk : k ∈ range 120
  --> ⊢ ch a k * ∑ x ∈ range 12, ∑ x_1 ∈ range 120, ch x x_1 * ∫ (x_2 : Space) (y : Space), shell (sh a k) (nP a) x_2 * shell (sh x x_1) (nP x) y / ‖x_2 - y‖ ≤ ch a k * ∑ x ∈ range 12, ∑ x_1 ∈ range 120, ch x x_1 * (1 / max (0.999999 * max (sh a k) (sh x x_1)) ‖nP x - nP a‖)
  have A := H.2.2.2.2.1 a (mem_range.1 ha) k (mem_range.1 hk)
  --> A : 0 < sh a k ∧ sh a k ≤ rr a NC ∧ 0 ≤ ch a k
  refine mul_le_mul_of_nonneg_left (sum_le_sum fun b hb => sum_le_sum fun l hl => ?_) A.2.2
  --> b : ℕ;  hb : b ∈ range 12;  l : ℕ;  hl : l ∈ range 120
  --> ⊢ ch b l * ∫ (x : Space) (y : Space), shell (sh a k) (nP a) x * shell (sh b l) (nP b) y / ‖x - y‖ ≤ ch b l * (1 / max (0.999999 * max (sh a k) (sh b l)) ‖nP b - nP a‖)
  have B := H.2.2.2.2.1 b (mem_range.1 hb) l (mem_range.1 hl)
  --> B : 0 < sh b l ∧ sh b l ≤ rr b NC ∧ 0 ≤ ch b l
  exact mul_le_mul_of_nonneg_left (sh_pair A.1 B.1 _ _) B.2.2
lemma sig_pot (x) (hx : ∀ a, x≠nP a) : VN x+(VT x+tot bb x)/2 ≤ ∫ y, sig y/‖y-x‖ := by
  simp only [sig,sum_div,mul_div_assoc]
  --> ⊢ VN x + (VT x + tot bb x) / 2 ≤ ∫ (y : Space), ∑ x_1 ∈ range 12 ×ˢ range 120, ch x_1.1 x_1.2 * (shell (sh x_1.1 x_1.2) (nP x_1.1) y / ‖y - x‖)
  rw [integral_finsetSum _ (by intros; /-> i✝ : ℕ × ℕ;  a✝ : i✝ ∈ range 12 ×ˢ range 120  ⊢ Integrable (fun y => ch i✝.1 i✝.2 * (shell (sh i✝.1 i✝.2) (nP i✝.1) y / ‖y - x‖)) volume -/ fun_prop)]
  --> ⊢ VN x + (VT x + tot bb x) / 2 ≤ ∑ i ∈ range 12 ×ˢ range 120, ∫ (a : Space), ch i.1 i.2 * (shell (sh i.1 i.2) (nP i.1) a / ‖a - x‖)
  simp only [integral_const_mul,sum_product,VN,VT,tot,← sum_add_distrib,sum_div]
  --> ⊢ ∑ x_1 ∈ range 12, (nZ x_1 * (1 / ‖x - nP x_1‖) + (vv x_1 ‖x - nP x_1‖ + St x_1 (bb x_1) ‖x - nP x_1‖) / 2) ≤ ∑ x_1 ∈ range 12, ∑ x_2 ∈ range 120, ch x_1 x_2 * ∫ (a : Space), shell (sh x_1 x_2) (nP x_1) a / ‖a - x‖
  refine sum_le_sum fun a ha => ?_
  --> a : ℕ;  ha : a ∈ range 12
  --> ⊢ nZ a * (1 / ‖x - nP a‖) + (vv a ‖x - nP a‖ + St a (bb a) ‖x - nP a‖) / 2 ≤ ∑ x_1 ∈ range 120, ch a x_1 * ∫ (a_1 : Space), shell (sh a x_1) (nP a) a_1 / ‖a_1 - x‖
  have ha := mem_range.1 ha
  --> ha : a < 12
  have A := fun k hk => H.2.2.2.2.1 a ha k (mem_range.1 hk)
  --> A : ∀ k ∈ range 120, 0 < sh a k ∧ sh a k ≤ rr a NC ∧ 0 ≤ ch a k
  refine le_trans ?_ (sum_le_sum fun k hk => mul_le_mul_of_nonneg_left (sh_pot (A k hk).1 _ x).1 (A k hk).2.2)
  --> ⊢ … ≤ ∑ i ∈ range 120, ch a i * (1 / max (sh a i) ‖x - nP a‖)
  have p := norm_sub_pos_iff.2 (hx a)
  --> p : 0 < ‖x - nP a‖
  generalize ‖x-nP a‖=r at *
  --> r : ℝ;  p : 0 < r
  --> ⊢ nZ a * (1 / r) + (vv a r + St a (bb a) r) / 2 ≤ ∑ i ∈ range 120, ch a i * (1 / max (sh a i) r)
  rcases loc H ha r with ⟨j,hj,hr,e⟩|⟨o,-,e⟩
  --> j : ℕ;  hj : j < NC;  hr : r ∈ Set.Ioc (rr a j) (rr a (j + 1));  e : ∀ (c : ℕ → ℝ), St a c r = c j
  · refine le_trans (b:=∑ k ∈ range 120, ch a k*(1/max (sh a k) (rr a (j+1)))) (by simp only [vv,e,mm]; linarith) (sum_le_sum fun k hk => ?_)
    --> k : ℕ;  hk : k ∈ range 120
    --> ⊢ ch a k * (1 / max (sh a k) (rr a (j + 1))) ≤ ch a k * (1 / max (sh a k) r)
    have := (A k hk).2.2
    --> this : 0 ≤ ch a k
    have := hr.2
    --> this : r ≤ rr a (j + 1)
    gcongr
  --> o : r ≤ 0 ∨ rr a NC < r;  e : ∀ (c : ℕ → ℝ), St a c r = 0
  · rw [sum_congr rfl fun k hk => by rw [max_eq_right ((A k hk).2.1.trans (o.resolve_left p.not_ge).le)],← sum_mul]
    --> ⊢ nZ a * (1 / r) + (vv a r + St a (bb a) r) / 2 ≤ (∑ i ∈ range 120, ch a i) * (1 / r)
    simpa [vv,e] using mul_le_mul_of_nonneg_right (H.2.2.2.2.2.1 a ha) (one_div_pos.2 p).le
lemma tot_ok (x) : 0<1-tot ww x ∧ (1/2)^2/(1-tot ww x)≤1/4+MU+tot bb x := by
  have z (a) (ha : a<12) (h : rr a NC<‖x-nP a‖) (c) : St a c ‖x-nP a‖=0 := by
    rcases loc H ha ‖x-nP a‖ with ⟨j,hj,hr,e⟩|⟨o,-,e⟩
    --> j : ℕ;  hj : j < NC;  hr : ‖x - nP a‖ ∈ Set.Ioc (rr a j) (rr a (j + 1))
    --> e : ∀ (c : ℕ → ℝ), St a c ‖x - nP a‖ = c j
    · linarith [hr.2,rmono H ha (i:=j+1) hj le_rfl]
    --> o : ‖x - nP a‖ ≤ 0 ∨ rr a NC < ‖x - nP a‖;  e : ∀ (c : ℕ → ℝ), St a c ‖x - nP a‖ = 0
    · exact e c
  by_cases h : ∃ a<12, ‖x-nP a‖≤rr a NC
  --> h : ∃ a < 12, ‖x - nP a‖ ≤ rr a NC
  · obtain ⟨a,ha,h⟩ := h
    --> a : ℕ;  ha : a < 12;  h : ‖x - nP a‖ ≤ rr a NC
    have this (c) : tot c x=St a (c a) ‖x-nP a‖ := sum_eq_single_of_mem a (mem_range.2 ha) fun b hb ne => z b (mem_range.1 hb) (by
      --> c : ℕ → ℕ → ℝ;  b : ℕ;  hb : b ∈ range 12;  ne : b ≠ a  ⊢ rr b NC < ‖x - nP b‖
      have := (H.2.2.2.2.2.2.1 b (mem_range.1 hb) a ha).resolve_left ne
      --> this : rr b NC + rr a NC < ndist b a
      rw [nd] at this
      --> this : rr b NC + rr a NC < ‖nP b - nP a‖
      linarith [norm_sub_le_norm_sub_add_norm_sub (nP b) x (nP a),norm_sub_rev x (nP b)]) _
    rcases loc H ha ‖x-nP a‖ with ⟨j,hj,hr,e⟩|⟨o,-,e⟩
    --> j : ℕ;  hj : j < NC;  hr : ‖x - nP a‖ ∈ Set.Ioc (rr a j) (rr a (j + 1))
    --> e : ∀ (c : ℕ → ℝ), St a c ‖x - nP a‖ = c j
    · have p := sub_pos.2 (H.2.1 a ha j hj).2.2
      --> p : 0 < 1 - ww a j
      simp only [this,e,bb]; refine ⟨p,le_of_eq ?_⟩; field_simp; /-> ⊢ 4 = 2 ^ 2 * ((1 - ww a j) * (1 + 4 * MU) + (ww a j - (1 - ww a j) * 4 * MU)) -/ ring
    --> o : ‖x - nP a‖ ≤ 0 ∨ rr a NC < ‖x - nP a‖;  e : ∀ (c : ℕ → ℝ), St a c ‖x - nP a‖ = 0
    · norm_num [H.2.2.2.2.2.2.2.1,this,e]
  --> h : ¬∃ a < 12, ‖x - nP a‖ ≤ rr a NC
  · have this (c) : tot c x=0 := sum_eq_zero fun a ha => z a (mem_range.1 ha) (not_le.1 fun k => h ⟨a,mem_range.1 ha,k⟩) _
    norm_num [H.2.2.2.2.2.2.2.1,this]
lemma lower_ok {φ : Fin 18 → Space → ℝ} (h : AreOrbitals φ) : ELO≤hartreeFock nuclei φ φ := by
  have t (i) : Test (φ i) := ⟨(h.1 i).1,(h.1 i).2⟩
  have r : Rapid fun x => 2*∑ i, φ i x^2 := by fun_prop (disch := norm_num)
  have X := exch h (a:=fun x => 1/4+MU+tot bb x) (e:=fun x => 1-tot ww x) (by fun_prop) (by fun_prop) (tot_ok H)
  --> X : (∑ i, ∑ j, CC (fun x => φ i x * φ j x) fun x => φ i x * φ j x) ≤ ∑ i, ((∫ (x : Space), (1 - tot ww x) * gradSq (φ i) x) + ∫ (x : Space), (1 / 4 + MU + tot bb x) * φ i x ^ 2)
  have J : 2*CC _ sig-CC sig sig≤CC _ _ := coulomb_tangent_le r sig_r
  --> J : 2 * CC (fun x => 2 * ∑ i, φ i x ^ 2) sig - CC sig sig ≤ CC (fun x => 2 * ∑ i, φ i x ^ 2) fun x => 2 * ∑ i, φ i x ^ 2
  have P : ∫ x, (VN x+(VT x+tot bb x)/2)*(2*∑ i, φ i x^2) ≤ CC (fun x => 2*∑ i, φ i x^2) sig := by
    refine integral_mono_ae (by fun_prop) (CC_i r sig_r) ?_
    --> ⊢ (fun x => …) ≤ᵐ[volume] fun x => ∫ (y : Space), (fun x => 2 * ∑ i, φ i x ^ 2) x * sig y / ‖x - y‖
    filter_upwards [ae_all_iff.2 fun a => volume.ae_ne (nP a)] with x hx
    --> x : Space;  hx : ∀ (i : ℕ), x ≠ nP i
    --> ⊢ (VN x + (VT x + tot bb x) / 2) * (2 * ∑ i, φ i x ^ 2) ≤ ∫ (y : Space), (2 * ∑ i, φ i x ^ 2) * sig y / ‖x - y‖
    rw [CC_in (fun x => 2*∑ i, φ i x^2)]
    --> ⊢ … ≤ (∫ (y : Space), sig y / ‖y - x‖) * (2 * ∑ i, φ i x ^ 2)
    exact mul_le_mul_of_nonneg_right (sig_pot H x hx) (by positivity)
  have e (x) : (VN x+(VT x+tot bb x)/2)*(2*∑ i, φ i x^2)=VN x*(2*∑ i, φ i x^2)+(∑ i, VT x*φ i x^2)+∑ i, tot bb x*φ i x^2 := by
    simp only [← mul_sum]; /-> ⊢ … = VN x * (2 * ∑ i, φ i x ^ 2) + VT x * ∑ i, φ i x ^ 2 + tot bb x * ∑ i, φ i x ^ 2 -/ ring
  simp (disch := intros; fun_prop) only [e,integral_add,integral_finsetSum] at P
  --> P : ((∫ (a : Space), VN a * (2 * ∑ i, φ i a ^ 2)) + ∑ i, ∫ (a : Space), VT a * φ i a ^ 2) + ∑ i, ∫ (a : Space), tot bb a * φ i a ^ 2 ≤ …
  have n (i) : ∫ x, φ i x^2=1 := by simpa [sq] using h.2 i i
  simp (disch := fun_prop) only [sub_mul,add_mul,one_mul,integral_add,integral_sub,integral_const_mul,n,sum_add_distrib,sum_sub_distrib] at X
  --> X : … ≤ ((∑ x, ∫ (a : Space), gradSq (φ x) a) - ∑ x, ∫ (a : Space), tot ww a * gradSq (φ x) a) + (∑ x, 1 / 4 * 1 + ∑ x, MU * 1 + ∑ x, ∫ (a : Space), tot bb a * φ x a ^ 2)
  have A (i) : ∑ a ∈ range 12, -(∫ x, φ i x*UU a x)^2 ≤ (∫ x, tot ww x*gradSq (φ i) x)+∫ x, VT x*φ i x^2 := by
    refine (sum_le_sum fun a ha => atom_ok H (mem_range.1 ha) (t i)).trans_eq ?_
    --> ⊢ ∑ i_1 ∈ range 12, ∫ (x : Space), St i_1 (ww i_1) ‖x - nP i_1‖ * gradSq (φ i) x + vv i_1 ‖x - nP i_1‖ * φ i x ^ 2 = …
    simp (disch := intros; fun_prop) only [tot,VT,sum_mul,integral_finsetSum,integral_add,sum_add_distrib]
  have B := sum_le_sum (s:=univ) fun i _ => A i
  --> B : ∑ i, ∑ a ∈ range 12, -(∫ (x : Space), φ i x * UU a x) ^ 2 ≤ ∑ i, ((∫ (x : Space), tot ww x * gradSq (φ i) x) + ∫ (x : Space), VT x * φ i x ^ 2)
  rw [sum_comm] at B
  --> B : ∑ y ∈ range 12, ∑ x, -(∫ (x_1 : Space), φ x x_1 * UU y x_1) ^ 2 ≤ …
  simp only [sum_neg_distrib,sum_add_distrib] at B
  --> B : -∑ x ∈ range 12, ∑ x_1, (∫ (x_2 : Space), φ x_1 x_2 * UU x x_2) ^ 2 ≤ (∑ x, ∫ (x_1 : Space), tot ww x_1 * gradSq (φ x) x_1) + ∑ x, ∫ (x_1 : Space), VT x_1 * φ x x_1 ^ 2
  have C : ∑ a ∈ range 12, ∑ i, (∫ x, φ i x*UU a x)^2 ≤ ∑ a ∈ range 12, unorm a := sum_le_sum fun a ha => by
    --> a : ℕ;  ha : a ∈ range 12  ⊢ ∑ i, (∫ (x : Space), φ i x * UU a x) ^ 2 ≤ unorm a
    rw [← UU_norm H (mem_range.1 ha)]
    --> ⊢ ∑ i, (∫ (x : Space), φ i x * UU a x) ^ 2 ≤ ∫ (x : Space), UU a x ^ 2
    exact bessel_of_gram_le univ (fun i _ => Decays₂.memLp (by fun_prop)) (by simp [h.2,sq]) (Decays₂.memLp (by unfold UU; simp only [th0]; /-> ⊢ Decays₂ fun x => solidHarmonic 0 0 0 * St a (uu a) ‖x - nP a‖ -/ fun_prop))
  have c : ∑ i : Fin 18, (1/4*1:ℝ)=4.5 := by norm_num
  have c2 : ∑ i : Fin 18, MU*1=18*MU := by simp
  rw [hfe,enn,ELO]; /-> ⊢ ENN - ESS / 2 - 4.5 - 18 * MU - ∑ a ∈ range 12, unorm a ≤ ((ENN + ∑ i, ∫ (x : Space), gradSq (φ i) x) - ∑ i, ∑ j, CC (fun x => φ i x * φ j x) fun x => φ i x * φ j x) + (CC (fun x => 2 * ∑ i, φ i x ^ 2) fun x => 2 * ∑ i, φ i x ^ 2) / 2 - ∫ (x : Space), VN x * (2 * ∑ i, φ i x ^ 2) -/ linarith [sig_self H]
end
end

-- Module Ap
section
noncomputable section
open QM Numerics Finset Filter Topology
def ON (n : ℕ) (f : ℕ → Space → ℝ) := ∀ i<n, ∀ j<n, ∫ x, f i x*f j x = if i=j then 1 else 0
def resid (n : ℕ) (f : ℕ → Space → ℝ) (g : Space → ℝ) (x : Space) := g x+∑ j ∈ range n, (-∫ y, f j y*g y)*f j x
lemma gs_step {n f g} {F : ℕ → Space → ℝ} (t : ∀ i, Trial (f i)) (tg : Trial g) (o : ON n f) (p : 0<∫ x, resid n f g x*resid n f g x)
    (e : ∀ i<n, F i=f i) (en : ∀ x, F n x=(√(∫ x, resid n f g x*resid n f g x))⁻¹*resid n f g x) : ON (n+1) F := by
  have z (i) (hi : i<n) : ∫ x, F i x*F n x=0 := by
    simp only [e i hi,en,mul_left_comm (f i _),integral_const_mul]
    --> ⊢ (√(∫ (x : Space), resid n f g x * resid n f g x))⁻¹ * ∫ (a : Space), f i a * resid n f g a = 0
    apply mul_eq_zero_of_right
    --> ⊢ ∫ (a : Space), f i a * resid n f g a = 0
    simp only [resid,mul_add,mul_sum,mul_left_comm (f i _)]
    --> ⊢ ∫ (a : Space), f i a * g a + ∑ x ∈ range n, (-∫ (y : Space), f x y * g y) * (f i a * f x a) = 0
    simp (disch := intros; fun_prop) only [integral_add,integral_finsetSum,integral_const_mul]
    --> ⊢ (∫ (a : Space), f i a * g a) + ∑ x ∈ range n, (-∫ (y : Space), f x y * g y) * ∫ (a : Space), f i a * f x a = 0
    rw [sum_congr rfl fun j hj => by rw [o i hi j (mem_range.1 hj)]]
    --> ⊢ ((∫ (a : Space), f i a * g a) + ∑ j ∈ range n, (-∫ (y : Space), f j y * g y) * if i = j then 1 else 0) = 0
    simp [hi]
  intro i hi j hj
  --> i : ℕ;  hi : i < n + 1;  j : ℕ;  hj : j < n + 1
  --> ⊢ ∫ (x : Space), F i x * F j x = if i = j then 1 else 0
  rcases Nat.lt_succ_iff_lt_or_eq.1 hi with a|a <;> rcases Nat.lt_succ_iff_lt_or_eq.1 hj with b|b
  --> a : i < n;  b : j < n
  · rw [e i a,e j b,o i a j b]
  --> a : i < n;  b : j = n
  · rw [b,z i a,if_neg a.ne]
  --> a : i = n;  b : j < n
  · simp only [a,mul_comm (F n _),z j b,if_neg b.ne']
  --> a : i = n;  b : j = n
  · simp only [a,b,en,if_true,mul_mul_mul_comm _ (resid n f g _),integral_const_mul]
    --> ⊢ (√(∫ (x : Space), resid n f g x * resid n f g x))⁻¹ * (√(∫ (x : Space), resid n f g x * resid n f g x))⁻¹ * ∫ (a : Space), resid n f g a * resid n f g a = 1
    rw [← mul_inv,Real.mul_self_sqrt p.le,inv_mul_cancel₀ p.ne']
lemma cv_smul {F : ℕ → Space → ℝ} {f} (h : Converges F f) {c : ℕ → ℝ} {d} (t : Tendsto c atTop (𝓝 d)) : Converges (fun n x => c n*F n x) fun x => d*f x := by
  refine ⟨fun n => (h.measurable n).const_mul _,fun k => ?_,h.tendsto.mono fun x hx => t.mul hx⟩
  obtain ⟨C,hC⟩ := h.decay k
  obtain ⟨B,hB⟩ := t.abs.bddAbove_range
  refine ⟨B*C,fun n x => ?_⟩
  have : |c n|≤B := hB ⟨n,rfl⟩
  rw [abs_mul,mul_left_comm]
  exact mul_le_mul this (hC n x) (by positivity) ((abs_nonneg _).trans this)
lemma ap_smul {F : ℕ → Space → ℝ} {f} (h : Approximates F f) {c : ℕ → ℝ} {d} (t : Tendsto c atTop (𝓝 d)) : Approximates (fun n x => c n*F n x) fun x => d*f x := by
  have a := h.test
  have b := h.trial
  refine ⟨fun n => by fun_prop,by fun_prop,cv_smul h.value t,fun v => ?_⟩
  have (c : ℝ) (g : Space → ℝ) : pd v (fun x => c*g x)=fun x => c*pd v g x := by
    ext x; change fderiv ℝ (c • g) x v=_; rw [fderiv_const_smul_field]; rfl
  simp only [this]; exact cv_smul (h.slope v) t
lemma ap_on {f : ℕ → Space → ℝ} (t : ∀ i, Trial (f i)) (n) (o : ON n f) :
    ∃ F : ℕ → ℕ → Space → ℝ, (∀ i, Approximates (F i) (f i)) ∧ ∀ᶠ m in atTop, ON n (F · m) := by
  induction n with
  --> o : ON 0 f  ⊢ ∃ F, (∀ (i : ℕ), Approximates (F i) (f i)) ∧ ∀ᶠ (m : ℕ) in atTop, ON 0 fun x => F x m
  | zero => choose F h using fun i => (t i).exists_approximates
            --> F : ℕ → ℕ → Space → ℝ;  h : ∀ (i : ℕ), Approximates (F i) (f i)
            exact ⟨F,h,by simp [ON]⟩
  | succ n ih =>
    --> ih : ON n f → ∃ F, (∀ (i : ℕ), Approximates (F i) (f i)) ∧ ∀ᶠ (m : ℕ) in atTop, ON n fun x => F x m
    --> o : ON (n + 1) f
    --> ⊢ ∃ F, (∀ (i : ℕ), Approximates (F i) (f i)) ∧ ∀ᶠ (m : ℕ) in atTop, ON (n + 1) fun x => F x m
    obtain ⟨F,A,O⟩ := ih fun i _ j _ => o i (by omega) j (by omega)
    --> F : ℕ → ℕ → Space → ℝ;  A : ∀ (i : ℕ), Approximates (F i) (f i)
    --> O : ∀ᶠ (m : ℕ) in atTop, ON n fun x => F x m
    have R (k) (hk : k≤n) : Approximates (fun m => resid k (F · m) (F n m)) (f n) := by
      unfold resid
      --> ⊢ Approximates (fun m x => F n m x + ∑ j ∈ range k, (-∫ (y : Space), (fun x => F x m) j y * F n m y) * (fun x => F x m) j x) (f n)
      induction k with
      --> hk : 0 ≤ n  ⊢ Approximates (fun m x => F n m x + ∑ j ∈ range 0, …) (f n)
      | zero => simpa using A n
      | succ k ih =>
        --> ih : k ≤ n → Approximates (fun m x => F n m x + ∑ j ∈ range k, (-∫ (y : Space), (fun x => F x m) j y * F n m y) * (fun x => F x m) j x) (f n)
        --> hk : k + 1 ≤ n  ⊢ Approximates (fun m x => F n m x + ∑ j ∈ range (k + 1), …) (f n)
        have := (ih (by omega)).add (ap_smul (A k) ((A k).value.mul (A n).value).integral.neg)
        --> this : Approximates (fun n_1 x => F n n_1 x + ∑ j ∈ range k, (-∫ (y : Space), (fun x => F x n_1) j y * F n n_1 y) * (fun x => F x n_1) j x + (-∫ (x : Space), F k n_1 x * F n n_1 x) * F k n_1 x) fun x => f n x + (-∫ (x : Space), f k x * f n x) * f k x
        rw [o k (by omega) n (by omega),if_neg (by omega)] at this
        --> this : Approximates … fun x => f n x + -0 * f k x
        simpa only [sum_range_succ,add_assoc,neg_zero,zero_mul,add_zero] using this
    have r := R n le_rfl
    --> r : Approximates (fun m => resid n (fun x => F x m) (F n m)) (f n)
    have N := (r.value.mul r.value).integral
    --> N : Tendsto (fun n_1 => ∫ (x : Space), resid n (fun x => F x n_1) (F n n_1) x * resid n (fun x => F x n_1) (F n n_1) x) atTop (𝓝 (∫ (x : Space), f n x * f n x))
    rw [o n (by omega) n (by omega),if_pos rfl] at N
    --> N : Tendsto … atTop (𝓝 1)
    have S := ap_smul r (N.sqrt.inv₀ (by simp))
    --> S : Approximates (fun n_1 x => (√(∫ (x : Space), resid n (fun x => F x n_1) (F n n_1) x * resid n (fun x => F x n_1) (F n n_1) x))⁻¹ * resid n (fun x => F x n_1) (F n n_1) x) fun x => (√1)⁻¹ * f n x
    simp only [Real.sqrt_one,inv_one,one_mul] at S
    --> S : Approximates … fun x => f n x
    refine ⟨fun i => if i=n then fun m x => (√(∫ x, resid n (F · m) (F n m) x*resid n (F · m) (F n m) x))⁻¹*resid n (F · m) (F n m) x else F i,fun i => ?_,?_⟩
    --> i : ℕ
    --> ⊢ Approximates ((fun i => if i = n then fun m x => (√(∫ (x : Space), resid n (fun x => F x m) (F n m) x * resid n (fun x => F x m) (F n m) x))⁻¹ * resid n (fun x => F x m) (F n m) x else F i) i) (f i)
    · dsimp only; split_ifs with h
      --> h : i = n  ⊢ Approximates (fun m x => …) (f i)
      exacts [h ▸ S,A i]
    --> ⊢ ∀ᶠ (m : ℕ) in atTop, ON (n + 1) fun x => (fun i => if i = n then fun m x => (√(∫ (x : Space), resid n (fun x => F x m) (F n m) x * resid n (fun x => F x m) (F n m) x))⁻¹ * resid n (fun x => F x m) (F n m) x else F i) x m
    filter_upwards [O,N.eventually (lt_mem_nhds one_pos)] with m a b
    --> m : ℕ;  a : ON n fun x => F x m
    --> b : 0 < ∫ (x : Space), resid n (fun x => F x m) (F n m) x * resid n (fun x => F x m) (F n m) x
    --> ⊢ ON (n + 1) fun x => (if x = n then … else F x) m
    exact gs_step (fun i => ((A i).test m).trial) ((A n).test m).trial a b (fun i hi => by simp [hi.ne]) (by simp)
lemma cv_CC {F : ℕ → Space → ℝ} {f} (h : Converges F f) (r : Rapid f) : Tendsto (fun n => CC (F n) (F n)) atTop (𝓝 (CC f f)) := by
  have e (g) (r : Rapid g) : CC g g=∫ p : Space × Space, 1/‖p.1-p.2‖*(g p.1*g p.2) := by
    simp only [one_div_mul_eq_div]; /-> ⊢ CC g g = ∫ (p : Space × Space), g p.1 * g p.2 / ‖p.1 - p.2‖ -/ exact (integral_prod _ (Electrostatics.integrable r r)).symm
  simp only [e f r,fun n => e (F n) ⟨h.measurable n,fun k => (h.decay k).imp fun C c => c n⟩]
  --> ⊢ Tendsto (fun n => ∫ (p : Space × Space), 1 / ‖p.1 - p.2‖ * (F n p.1 * F n p.2)) atTop (𝓝 (∫ (p : Space × Space), 1 / ‖p.1 - p.2‖ * (f p.1 * f p.2)))
  have c : Converges (fun n (p : Space × Space) => F n p.1*F n p.2) fun p => f p.1*f p.2 := by
    refine ⟨fun n => by have := h.measurable n; fun_prop,fun k => ?_,?_⟩
    --> k : ℕ  ⊢ ∃ C, ∀ (n : ℕ) (x : Space × Space), (1 + ‖x‖) ^ k * |F n x.1 * F n x.2| ≤ C
    · obtain ⟨C,c⟩ := h.decay k
      --> C : ℝ;  c : ∀ (n : ℕ) (x : Space), (1 + ‖x‖) ^ k * |F n x| ≤ C
      refine ⟨C*C,fun n p => le_trans ?_ (mul_le_mul (c n p.1) (c n p.2) (by positivity) (le_trans (by positivity) (c n 0)))⟩
      --> n : ℕ;  p : Space × Space
      --> ⊢ (1 + ‖p‖) ^ k * |F n p.1 * F n p.2| ≤ (1 + ‖p.1‖) ^ k * |F n p.1| * ((1 + ‖p.2‖) ^ k * |F n p.2|)
      rw [mul_mul_mul_comm,← mul_pow,abs_mul]; gcongr
      --> ⊢ 1 + ‖p‖ ≤ (1 + ‖p.1‖) * (1 + ‖p.2‖)
      rw [Prod.norm_def]
      --> ⊢ 1 + max ‖p.1‖ ‖p.2‖ ≤ (1 + ‖p.1‖) * (1 + ‖p.2‖)
      rcases max_choice ‖p.1‖ ‖p.2‖ with e|e <;> rw [e] <;> nlinarith [norm_nonneg p.1,norm_nonneg p.2]
    --> ⊢ ∀ᵐ (x : Space × Space), Tendsto (fun x_1 => F x_1 x.1 * F x_1 x.2) atTop (𝓝 (f x.1 * f x.2))
    · filter_upwards [Measure.quasiMeasurePreserving_fst.ae h.tendsto,Measure.quasiMeasurePreserving_snd.ae h.tendsto] with p a b using a.mul b
  have : (volume : Measure (Space × Space)).IsAddHaarMeasure := Measure.prod.instIsAddHaarMeasure _ _
  exact c.integral_mul (by fun_prop)
lemma ap_le {f : ℕ → Space → ℝ} (t : ∀ i, Trial (f i)) (o : ON 18 f) {q : ℝ} (h : ∀ φ : Fin 18 → Space → ℝ, AreOrbitals φ → q≤hartreeFock nuclei φ φ) :
    q≤hartreeFock nuclei (fun i : Fin 18 => f i) (fun i : Fin 18 => f i) := by
  obtain ⟨F,A,O⟩ := ap_on t 18 o
  --> F : ℕ → ℕ → Space → ℝ;  A : ∀ (i : ℕ), Approximates (F i) (f i)
  --> O : ∀ᶠ (m : ℕ) in atTop, ON 18 fun x => F x m
  refine ge_of_tendsto ?_ (O.mono fun m o => h (fun i => F i m) ⟨fun i => ⟨((A i).test m).1,((A i).test m).2⟩,fun i j => by simpa [Fin.ext_iff] using o i i.2 j j.2⟩)
  --> ⊢ Tendsto (fun m => hartreeFock nuclei (fun i => F (↑i) m) fun i => F (↑i) m) atTop (𝓝 (hartreeFock nuclei (fun i => f ↑i) fun i => f ↑i))
  simp only [hfe,sq]
  have P (i j : Fin 18) := (A i).value.mul (A j).value
  --> P : ∀ (i j : Fin 18), Converges (fun n x => F (↑i) n x * F (↑j) n x) fun x => f (↑i) x * f (↑j) x
  --> ⊢ (long)
  have D : Converges (fun m x => 2*∑ i : Fin 18, F i m x*F i m x) fun x => 2*∑ i : Fin 18, f i x*f i x := cv_smul (Converges.sum _ fun i _ => P i i) tendsto_const_nhds
  exact (((tendsto_const_nhds.add (tendsto_finsetSum _ fun (i : Fin 18) _ => (A i).gradSq.integral)).sub (tendsto_finsetSum _ fun i _ => tendsto_finsetSum _ fun j _ => cv_CC (P i j) (by fun_prop))).add ((cv_CC D (by fun_prop)).div_const 2)).sub (D.integral_mul wVN)
end
end

-- Module Up
def Up.Facts : Prop :=
  (∀ «a» : ℕ, «a» < Numerics.«NG» → ((0 : ℝ) < (Numerics.«ga» «a»))) ∧
  (∀ «i» : ℕ, «i» < (18 : ℕ) → ((0 : ℝ) < (∑ «b» ∈ Finset.range (18 : ℕ), (∑ «c» ∈ Finset.range (18 : ℕ), (((Numerics.«gV» «i» «b») * (Numerics.«gG» «b» «c»)) * (Numerics.«gV» «i» «c»)))))) ∧
  True
section
noncomputable section
open QM Numerics Finset
def gA (a : ℕ) : Space := .toLp 2 fun k => gc a k
def gg (a : ℕ) := gto (ga a) (gA a) (fun _ => 0)
def gf (i : ℕ) (x : Space) := ∑ a ∈ range NG, gd i a*gg a x
def go (i : ℕ) (x : Space) := ∑ a ∈ range 18, gO i a*gf a x
lemma go_eq (i) : go i=fun x => ∑ a ∈ range NG, gC i a*gg a x := by
  ext x; simp only [go,gf,gC,mul_sum,sum_mul,mul_assoc]; /-> x : Space  ⊢ ∑ a ∈ range 18, ∑ i_1 ∈ range NG, gO i a * (gd a i_1 * gg i_1 x) = ∑ a ∈ range NG, ∑ x_1 ∈ range 18, gO i x_1 * (gd x_1 a * gg a x) -/ exact sum_comm
lemma fb (x) : fboys x=boys 0 x := by
  unfold fboys; split_ifs with h
  --> h : x < 1e-6  ⊢ boys 0 x = boys 0 x
  · rfl
  --> h : ¬x < 1e-6  ⊢ √Real.pi / 2 * (erf √x / √x) = boys 0 x
  have p : 0<x := by linarith
  have := softCoulomb_eq_boys 1 √x
  --> this : softCoulomb 1 √x = 2 * 1 / √Real.pi * boys 0 (1 ^ 2 * √x ^ 2)
  rw [softCoulomb_eq_erf] at this
  --> this : erf (1 * √x) / √x = 2 * 1 / √Real.pi * boys 0 (1 ^ 2 * √x ^ 2)
  · simp only [one_mul,one_pow,Real.sq_sqrt p.le] at this
    --> this : erf √x / √x = 2 * 1 / √Real.pi * boys 0 x
    rw [this]; /-> ⊢ √Real.pi / 2 * (2 * 1 / √Real.pi * boys 0 x) = boys 0 x -/ field_simp
  --> ⊢ √x ≠ 0
  · positivity
lemma tri (n) (F : ℕ → ℕ → ℝ) (h : ∀ a b, F a b=F b a) : ∑ a ∈ range n, ∑ b ∈ range n, F a b=∑ a ∈ range n, ∑ b ∈ range (a+1), mu2 a b*F a b := by
  induction n with
  | zero => simp
  | succ n ih =>
    have : ∑ b ∈ range n, mu2 n b*F n b=2*∑ b ∈ range n, F n b := by
      rw [mul_sum]; exact sum_congr rfl fun b hb => by simp [mu2,(mem_range.1 hb).ne]
    conv_rhs => rw [sum_range_succ,← ih,sum_range_succ,this]
    simp [sum_range_succ,sum_add_distrib,h _ n,mu2]; ring
lemma gDs (a b) : gD a b=gD b a := by simp only [gD,mul_comm]
lemma gR1 (a b c d) : gR a b c d=gR a b d c := by
  have k : gK c d=gK d c := by
    have z (h u v) : qm_expansion 0 0 0 h u v=1 := by rw [qm_expansion]; /-> ⊢ (if 0 + 0 < 0 then 0 else if 0 > 0 then (if 0 = 0 then 0 else h * qm_expansion (0 - 1) 0 (0 - 1) h u v) + u * qm_expansion (0 - 1) 0 0 h u v + ↑(0 + 1) * qm_expansion (0 - 1) 0 (0 + 1) h u v else if 0 > 0 then (if 0 = 0 then 0 else h * qm_expansion 0 (0 - 1) (0 - 1) h u v) + v * qm_expansion 0 (0 - 1) 0 h u v + ↑(0 + 1) * qm_expansion 0 (0 - 1) (0 + 1) h u v else 1) = 1 -/ simp
    simp only [gK,qm_product,z,add_comm (ga c),mul_comm (ga c),sub_sq_comm (gc c _)]
  have p (k) : gP c d k=gP d c k := by simp only [gP,add_comm]
  simp only [gR,k,p,add_comm (ga c)]
lemma gR2 (a b c d) : gR a b c d=gR c d a b := by
  simp only [gR,sub_sq_comm (gP a b _),add_comm (ga a+ga b),mul_comm (ga a+ga b)]; ring
lemma gW1 (a b c d) : gW a b c d=gW a b d c := by rw [gW,gW,gR1,gDs c d]; /-> ⊢ (2 * gD a b * gD d c - (gD a c * gD b d + gD a d * gD b c) / 2) * gR a b d c = (2 * gD a b * gD d c - (gD a d * gD b c + gD a c * gD b d) / 2) * gR a b d c -/ ring
lemma gW2 (a b c d) : gW a b c d=gW c d a b := by rw [gW,gW,gR2,gDs c a,gDs d b,gDs c b,gDs d a]; /-> ⊢ (2 * gD a b * gD c d - (gD a c * gD b d + gD a d * gD b c) / 2) * gR c d a b = (2 * gD c d * gD a b - (gD a c * gD b d + gD b c * gD a d) / 2) * gR c d a b -/ ring
def S4 (F : ℕ → ℕ → ℕ → ℕ → ℝ) := ∑ a ∈ range NG, ∑ b ∈ range NG, ∑ c ∈ range NG, ∑ d ∈ range NG, F a b c d
lemma S4s (F : ℕ → ℕ → ℕ → ℕ → ℕ → ℝ) : ∑ i ∈ range 18, S4 (F i)=S4 fun a b c d => ∑ i ∈ range 18, F i a b c d := by
  simp only [S4,sum_comm (s:=range 18) (t:=range NG)]
lemma eu3 : EU3=S4 (fun a b c d => 2*gD a b*(2*gD c d*gR a b c d))/2-S4 fun a b c d => gD a c*gD b d*gR a b c d := by
  have A : S4 gW=EU3 := by
    rw [S4,tri _ _ (fun a b => by congr! 2; rw [gW2,gW1,gW2]),EU3]
    --> ⊢ ∑ a ∈ range NG, ∑ b ∈ range (a + 1), mu2 a b * ∑ c ∈ range NG, ∑ d ∈ range NG, gW a b c d = ∑ a ∈ range NG, ∑ c ∈ range (a + 1), mu2 a c * ∑ b ∈ range (a + 1), ∑ d ∈ range (c + 1), mu2 a b * (mu2 c d * gW a b c d)
    conv_rhs => rw [← tri _ _ (fun a c => by rw [sum_comm]; refine sum_congr rfl fun _ _ => sum_congr rfl fun _ _ => ?_; rw [gW2]; /-> a c x✝³ : ℕ;  x✝² : x✝³ ∈ range (c + 1);  x✝¹ : ℕ;  x✝ : x✝¹ ∈ range (a + 1)  ⊢ mu2 a x✝¹ * (mu2 c x✝³ * gW c x✝³ a x✝¹) = mu2 c x✝³ * (mu2 a x✝¹ * gW c x✝³ a x✝¹) -/ ring)]
    --> ⊢ … = ∑ a ∈ range NG, ∑ b ∈ range NG, ∑ b_1 ∈ range (a + 1), ∑ d ∈ range (b + 1), mu2 a b_1 * (mu2 b d * gW a b_1 b d)
    simp only [fun a b => tri NG (gW a b) (gW1 a b),mul_sum]
    --> ⊢ ∑ x ∈ range NG, ∑ x_1 ∈ range (x + 1), ∑ x_2 ∈ range NG, ∑ i ∈ range (x_2 + 1), mu2 x x_1 * (mu2 x_2 i * gW x x_1 x_2 i) = …
    exact sum_congr rfl fun _ _ => sum_comm
  have B : S4 (fun a b c d => gD a d*gD b c*gR a b c d)=S4 fun a b c d => gD a c*gD b d*gR a b c d := by
    refine sum_congr rfl fun a _ => sum_congr rfl fun b _ => ?_
    --> a : ℕ;  x✝¹ : a ∈ range NG;  b : ℕ;  x✝ : b ∈ range NG
    --> ⊢ ∑ c ∈ range NG, ∑ d ∈ range NG, (fun a b c d => gD a d * gD b c * gR a b c d) a b c d = ∑ c ∈ range NG, ∑ d ∈ range NG, (fun a b c d => gD a c * gD b d * gR a b c d) a b c d
    rw [sum_comm]; /-> ⊢ ∑ y ∈ range NG, ∑ x ∈ range NG, … a b x y = … -/ simp only [gR1 a b]
  have C : S4 gW=S4 (fun a b c d => 2*gD a b*(2*gD c d*gR a b c d))/2-S4 (fun a b c d => gD a d*gD b c*gR a b c d)/2-S4 (fun a b c d => gD a c*gD b d*gR a b c d)/2 := by
    simp only [S4,sum_div,← sum_sub_distrib,gW]; congr! 4; /-> x✝³ : ℕ;  a✝³ : x✝³ ∈ range NG;  x✝² : ℕ;  a✝² : x✝² ∈ range NG;  x✝¹ : ℕ;  a✝¹ : x✝¹ ∈ range NG;  x✝ : ℕ;  a✝ : x✝ ∈ range NG  ⊢ (2 * gD x✝³ x✝² * gD x✝¹ x✝ - (gD x✝³ x✝¹ * gD x✝² x✝ + gD x✝³ x✝ * gD x✝² x✝¹) / 2) * gR x✝³ x✝² x✝¹ x✝ = 2 * gD x✝³ x✝² * (2 * gD x✝¹ x✝ * gR x✝³ x✝² x✝¹ x✝) / 2 - gD x✝³ x✝ * gD x✝² x✝¹ * gR x✝³ x✝² x✝¹ x✝ / 2 - gD x✝³ x✝¹ * gD x✝² x✝ * gR x✝³ x✝² x✝¹ x✝ / 2 -/ ring
  linarith
def gdens (D : ℕ → ℕ → ℝ) (x : Space) := ∑ p ∈ range NG ×ˢ range NG, D p.1 p.2*(gg p.1 x*gg p.2 x)
lemma go_mul (i j x) : go i x*go j x=gdens (fun a b => gC i a*gC j b) x := by
  simp only [go_eq,gdens,sum_product,sum_mul_sum]; congr! 2; /-> a✝¹ : x✝¹ ∈ range NG;  a✝ : x✝ ∈ range NG  ⊢ gC i x✝¹ * gg x✝¹ x * (gC j x✝ * gg x✝ x) = gC i x✝¹ * gC j x✝ * (gg x✝¹ x * gg x✝ x) -/ ring
lemma go_rho (x) : 2*∑ i : Fin 18, go i x^2=gdens (fun a b => 2*gD a b) x := by
  rw [← sum_range fun i => go i x^2]
  --> ⊢ 2 * ∑ i ∈ range 18, go i x ^ 2 = gdens (fun a b => 2 * gD a b) x
  simp only [sq,go_mul,gdens,gD,mul_sum,sum_mul,mul_assoc]; /-> ⊢ ∑ x_1 ∈ range 18, ∑ i ∈ range NG ×ˢ range NG, 2 * (gC x_1 i.1 * (gC x_1 i.2 * (gg i.1 x * gg i.2 x))) = ∑ x_1 ∈ range NG ×ˢ range NG, ∑ x_2 ∈ range 18, 2 * (gC x_2 x_1.1 * (gC x_2 x_1.2 * (gg x_1.1 x * gg x_1.2 x))) -/ exact sum_comm
lemma hc0 (p X) : hermiteCoulomb 0 p ![0,0,0] X=boys 0 (p*(X 0^2+X 1^2+X 2^2)) := by rw [hermiteCoulomb_zero]; simp
variable (H : Up.Facts)
include H
lemma gap {a b} (ha : a∈range NG) (hb : b∈range NG) : 0<ga a+ga b := add_pos (H.1 a (mem_range.1 ha)) (H.1 b (mem_range.1 hb))
lemma gg_t {a} (ha : a∈range NG) : Trial (gg a) := by have := H.1 a (mem_range.1 ha); unfold gg; /-> this : 0 < ga a  ⊢ Trial (gto (ga a) (gA a) fun x => 0) -/ fun_prop (disch := assumption)
lemma gf_t (i) : Trial (gf i) := Trial.sum _ fun a ha => by have := gg_t H ha; /-> this : Trial (gg a)  ⊢ Trial fun x => gd i a * gg a x -/ fun_prop
lemma go_t (i) : Trial (go i) := by have := gf_t H; unfold go; /-> this : ∀ (i : ℕ), Trial (gf i)  ⊢ Trial fun x => ∑ a ∈ range 18, gO i a * gf a x -/ fun_prop
lemma gg_r (p) (h : p∈range NG ×ˢ range NG) : Rapid fun x => gg p.1 x*gg p.2 x := by
  have := gg_t H (mem_product.1 h).1; have := gg_t H (mem_product.1 h).2; /-> this✝ : Trial (gg p.1);  this : Trial (gg p.2) -/ fun_prop
lemma gf_G (i j) : ∫ x, gf i x*gf j x=gG i j := by
  unfold gf gG
  --> ⊢ ∫ (x : Space), (∑ a ∈ range NG, gd i a * gg a x) * ∑ a ∈ range NG, gd j a * gg a x = ∑ a ∈ range NG, ∑ b ∈ range NG, gd i a * gS a b * gd j b
  rw [integral_sum_mul_sum _ _ _ _ fun a ha b hb => (gg_r H (a,b) (mem_product.2 ⟨ha,hb⟩)).integrable]
  --> ⊢ ∑ i_1 ∈ range NG, ∑ j_1 ∈ range NG, (gd i i_1 * ∫ (x : Space), gg i_1 x * gg j_1 x) * gd j j_1 = …
  refine sum_congr rfl fun a ha => sum_congr rfl fun b hb => ?_
  --> a : ℕ;  ha : a ∈ range NG;  b : ℕ;  hb : b ∈ range NG
  --> ⊢ (gd i a * ∫ (x : Space), gg a x * gg b x) * gd j b = gd i a * gS a b * gd j b
  rw [gg,gg,gto_overlap (gap H ha hb),gS,prod_range]; /-> ⊢ (gd i a * ∏ k, qm_overlap (ga a) ((gA a).ofLp k) 0 (ga b) ((gA b).ofLp k) 0) * gd j b = (gd i a * ∏ i, qm_overlap (ga a) (gc a ↑i) 0 (ga b) (gc b ↑i) 0) * gd j b -/ rfl
lemma go_on (n) (hn : n≤18) : ON n go := by
  have t := gf_t H
  --> t : ∀ (i : ℕ), Trial (gf i)
  induction n with
  --> hn : 0 ≤ 18  ⊢ ON 0 go
  | zero => simp [ON]
  | succ n ih =>
    --> ih : n ≤ 18 → ON n go;  hn : n + 1 ≤ 18  ⊢ ON (n + 1) go
    have hn' : n<18 := hn
    have I (j) : ∫ x, go j x*gf n x=∑ c ∈ range 18, gO j c*gG c n := by
      simp (disch := intros; fun_prop) only [go,sum_mul,mul_assoc,integral_finsetSum,integral_const_mul,gf_G H]
    have R (x) : resid n go (gf n) x=∑ b ∈ range 18, gV n b*gf b x := by
      simp only [resid,I,gV,add_mul,sum_add_distrib]
      --> ⊢ gf n x + ∑ x_1 ∈ range n, (-∑ c ∈ range 18, gO x_1 c * gG c n) * go x_1 x = ∑ x_1 ∈ range 18, ↑(if x_1 = n then 1 else 0) * gf x_1 x + ∑ x_1 ∈ range 18, (∑ j ∈ range n, if j < n then (-∑ c ∈ range 18, gO j c * gG c n) * gO j x_1 else 0) * gf x_1 x
      congr 1
      --> ⊢ gf n x = ∑ x_1 ∈ range 18, ↑(if x_1 = n then 1 else 0) * gf x_1 x
      · simp [hn']
      --> ⊢ ∑ x_1 ∈ range n, (-∑ c ∈ range 18, gO x_1 c * gG c n) * go x_1 x = ∑ x_1 ∈ range 18, (∑ j ∈ range n, if j < n then (-∑ c ∈ range 18, gO j c * gG c n) * gO j x_1 else 0) * gf x_1 x
      simp only [sum_mul]; rw [sum_comm]
      --> ⊢ … = ∑ y ∈ range n, ∑ x_1 ∈ range 18, (if y < n then (-∑ c ∈ range 18, gO y c * gG c n) * gO y x_1 else 0) * gf x_1 x
      exact sum_congr rfl fun j hj => by simp only [mem_range.1 hj,if_true,go,mul_sum,mul_assoc]
    have N : ∫ x, resid n go (gf n) x*resid n go (gf n) x=∑ b ∈ range 18, ∑ c ∈ range 18, gV n b*gG b c*gV n c := by
      simp only [R]; rw [integral_sum_mul_sum _ _ _ _ (by intros; fun_prop)]; /-> ⊢ ∑ i ∈ range 18, ∑ j ∈ range 18, (gV n i * ∫ (x : Space), gf i x * gf j x) * gV n j = … -/ simp only [gf_G H]
    refine gs_step (go_t H) (t n) (ih (by omega)) (by rw [N]; exact H.2.1 n hn) (fun _ _ => rfl) fun x => ?_
    --> x : Space
    --> ⊢ go n x = (√(∫ (x : Space), resid n go (gf n) x * resid n go (gf n) x))⁻¹ * resid n go (gf n) x
    rw [N,R,go,mul_sum]
    --> ⊢ ∑ a ∈ range 18, gO n a * gf a x = ∑ i ∈ range 18, (√(∑ b ∈ range 18, ∑ c ∈ range 18, gV n b * gG b c * gV n c))⁻¹ * (gV n i * gf i x)
    refine sum_congr rfl fun a _ => ?_
    --> a : ℕ;  x✝ : a ∈ range 18
    --> ⊢ gO n a * gf a x = (√(∑ b ∈ range 18, ∑ c ∈ range 18, gV n b * gG b c * gV n c))⁻¹ * (gV n a * gf a x)
    rw [← mul_assoc,inv_mul_eq_div,gO]; rfl
lemma gdens_CC (D) : CC (gdens D) (gdens D)=S4 fun a b c d => D a b*(D c d*gR a b c d) := by
  unfold CC gdens
  --> ⊢ ∫ (x : Space) (y : Space), ((∑ p ∈ range NG ×ˢ range NG, D p.1 p.2 * (gg p.1 x * gg p.2 x)) * ∑ p ∈ range NG ×ˢ range NG, D p.1 p.2 * (gg p.1 y * gg p.2 y)) / ‖x - y‖ = …
  rw [repulsion_sum_sum _ _ _ _ (gg_r H) (gg_r H)]
  --> ⊢ ∑ i ∈ range NG ×ˢ range NG, D i.1 i.2 * ∑ j ∈ range NG ×ˢ range NG, D j.1 j.2 * ∫ (x : Space) (y : Space), gg i.1 x * gg i.2 x * (gg j.1 y * gg j.2 y) / ‖x - y‖ = …
  simp only [sum_product,mul_sum,S4]
  --> ⊢ ∑ x ∈ range NG, ∑ x_1 ∈ range NG, ∑ x_2 ∈ range NG, ∑ x_3 ∈ range NG, D x x_1 * (D x_2 x_3 * ∫ (x_4 : Space) (y : Space), gg x x_4 * gg x_1 x_4 * (gg x_2 y * gg x_3 y) / ‖x_4 - y‖) = ∑ x ∈ range NG, ∑ x_1 ∈ range NG, ∑ x_2 ∈ range NG, ∑ x_3 ∈ range NG, D x x_1 * (D x_2 x_3 * gR x x_1 x_2 x_3)
  refine sum_congr rfl fun a ha => sum_congr rfl fun b hb => sum_congr rfl fun c hc => sum_congr rfl fun d hd => ?_
  --> a : ℕ;  ha : a ∈ range NG;  b : ℕ;  hb : b ∈ range NG;  c : ℕ;  hc : c ∈ range NG;  d : ℕ
  --> hd : d ∈ range NG
  --> ⊢ D a b * (D c d * ∫ (x : Space) (y : Space), gg a x * gg b x * (gg c y * gg d y) / ‖x - y‖) = D a b * (D c d * gR a b c d)
  congr 2
  --> ⊢ ∫ (x : Space) (y : Space), gg a x * gg b x * (gg c y * gg d y) / ‖x - y‖ = gR a b c d
  unfold gg; rw [gto_repulsion (gap H ha hb) (gap H hc hd)]
  simp [hermiteSum,hc0,gR,fb,gK,gP,productCentre,gA,prod_range_succ]
  have := gap H ha hb; have := gap H hc hd
  --> this✝ : 0 < ga a + ga b;  this : 0 < ga c + ga d  ⊢ (long)
  generalize boys 0 _=z
  --> z : ℝ  ⊢ (long)
  field_simp
lemma gdens_V : ∫ x, VN x*gdens (fun a b => 2*gD a b) x=EU2 := by
  simp only [gdens,mul_sum,mul_left_comm (VN _) (2*gD _ _)]
  --> ⊢ ∫ (x : Space), ∑ x_1 ∈ range NG ×ˢ range NG, 2 * gD x_1.1 x_1.2 * (VN x * (gg x_1.1 x * gg x_1.2 x)) = EU2
  rw [integral_finsetSum _ fun p hp => (wVN.mul_rapid (gg_r H p hp)).integrable.const_mul _,sum_product]
  --> ⊢ ∑ x ∈ range NG, ∑ y ∈ range NG, ∫ (a : Space), 2 * gD (x, y).1 (x, y).2 * (VN a * (gg (x, y).1 a * gg (x, y).2 a)) = EU2
  refine sum_congr rfl fun a ha => sum_congr rfl fun b hb => ?_
  --> a : ℕ;  ha : a ∈ range NG;  b : ℕ;  hb : b ∈ range NG
  --> ⊢ ∫ (a_1 : Space), 2 * gD (a, b).1 (a, b).2 * (VN a_1 * (gg (a, b).1 a_1 * gg (a, b).2 a_1)) = 2 * gD a b * ∑ c ∈ range 12, nZ c * gN a b c
  have := gg_t H ha; have := gg_t H hb
  --> this✝ : Trial (gg a);  this : Trial (gg b)
  rw [integral_const_mul]; congr 1
  --> ⊢ ∫ (a_1 : Space), VN a_1 * (gg (a, b).1 a_1 * gg (a, b).2 a_1) = ∑ c ∈ range 12, nZ c * gN a b c
  simp (disch := intros; fun_prop) only [VN,sum_mul,mul_assoc,integral_finsetSum,integral_const_mul]
  --> ⊢ ∑ x ∈ range 12, nZ x * ∫ (a_1 : Space), 1 / ‖a_1 - nP x‖ * (gg a a_1 * gg b a_1) = ∑ c ∈ range 12, nZ c * gN a b c
  refine sum_congr rfl fun c _ => ?_
  --> c : ℕ;  x✝ : c ∈ range 12
  --> ⊢ nZ c * ∫ (a_1 : Space), 1 / ‖a_1 - nP c‖ * (gg a a_1 * gg b a_1) = nZ c * gN a b c
  congr 1
  --> ⊢ ∫ (a_1 : Space), 1 / ‖a_1 - nP c‖ * (gg a a_1 * gg b a_1) = gN a b c
  unfold gg; rw [gto_coulomb (gap H ha hb)]
  --> ⊢ (2 * Real.pi / (ga a + ga b) * hermiteSum (ga a) (gA a) (fun x => 0) (ga b) (gA b) (fun x => 0) fun t => hermiteCoulomb 0 (ga a + ga b) t (productCentre (ga a) (gA a) (ga b) (gA b) - nP c)) = gN a b c
  simp [hermiteSum,hc0,gN,gK,gP,productCentre,gA,prod_range_succ,nP]
  ring
lemma go_T (i) : ∫ x, gradSq (go i) x=∑ k ∈ range 3, ∑ a ∈ range NG, ∑ b ∈ range NG, gC i a*gT a b k*gC i b := by
  have t := go_t H i
  --> t : Trial (go i)
  unfold gradSq
  --> ⊢ ∫ (x : Space), ∑ k, pd (unit k) (go i) x ^ 2 = …
  rw [integral_finsetSum _ (by intros; fun_prop),sum_range]
  --> ⊢ ∑ i_1, ∫ (a : Space), pd (unit i_1) (go i) a ^ 2 = ∑ i_1, ∑ a ∈ range NG, ∑ b ∈ range NG, gC i a * gT a b ↑i_1 * gC i b
  refine sum_congr rfl fun k _ => ?_
  --> k : Fin 3;  x✝ : k ∈ univ
  --> ⊢ ∫ (a : Space), pd (unit k) (go i) a ^ 2 = ∑ a ∈ range NG, ∑ b ∈ range NG, gC i a * gT a b ↑k * gC i b
  have d (a) : Differentiable ℝ (gg a) := (show ContDiff ℝ (⊤:ℕ∞) (gg a) by unfold gg; fun_prop).differentiable (by simp)
  simp (disch := intros; fun_prop) only [go_eq,pd_sum,pd_const_mul,sq]
  --> ⊢ ∫ (a : Space), (∑ x ∈ range NG, gC i x * pd (unit k) (gg x) a) * ∑ x ∈ range NG, gC i x * pd (unit k) (gg x) a = …
  rw [integral_sum_mul_sum _ _ _ _ fun a ha b hb => by have := gg_t H ha; have := gg_t H hb; /-> a : ℕ;  ha : a ∈ range NG;  b : ℕ;  hb : b ∈ range NG;  this✝ : Trial (gg a);  this : Trial (gg b)  ⊢ Integrable (fun x => pd (unit k) (gg a) x * pd (unit k) (gg b) x) volume -/ fun_prop]
  --> ⊢ ∑ i_1 ∈ range NG, ∑ j ∈ range NG, (gC i i_1 * ∫ (x : Space), pd (unit k) (gg i_1) x * pd (unit k) (gg j) x) * gC i j = …
  refine sum_congr rfl fun a ha => sum_congr rfl fun b hb => ?_
  --> a : ℕ;  ha : a ∈ range NG;  b : ℕ;  hb : b ∈ range NG
  --> ⊢ (gC i a * ∫ (x : Space), pd (unit k) (gg a) x * pd (unit k) (gg b) x) * gC i b = gC i a * gT a b ↑k * gC i b
  rw [gg,gg,gto_slopes (gap H ha hb),gT,prod_range]; simp only [Fin.val_inj]; /-> ⊢ (gC i a * ∏ x, if x = k then qm_slopes (ga a) ((gA a).ofLp x) 0 (ga b) ((gA b).ofLp x) 0 else qm_overlap (ga a) ((gA a).ofLp x) 0 (ga b) ((gA b).ofLp x) 0) * gC i b = (gC i a * ∏ x, if x = k then qm_slopes (ga a) (gc a ↑x) 0 (ga b) (gc b ↑x) 0 else qm_overlap (ga a) (gc a ↑x) 0 (ga b) (gc b ↑x) 0) * gC i b -/ rfl
lemma go_E : hartreeFock nuclei (fun i : Fin 18 => go i) (fun i : Fin 18 => go i)=nuclearRepulsion nuclei+EU1-EU2+EU3 := by
  have T : ∑ i : Fin 18, ∫ x, gradSq (go i) x=EU1 := by rw [EU1,sum_range]; /-> ⊢ … = ∑ i, ∑ k ∈ range 3, ∑ a ∈ range NG, ∑ b ∈ range NG, gC (↑i) a * gT a b k * gC (↑i) b -/ simp only [go_T H]
  have X : ∑ i ∈ range 18, ∑ j ∈ range 18, CC (fun x => go i x*go j x) (fun x => go i x*go j x)=S4 fun a b c d => gD a c*gD b d*gR a b c d := by
    simp only [go_mul,gdens_CC H,S4s]; congr 1; ext a b c d
    --> a b c d : ℕ
    --> ⊢ ∑ i ∈ range 18, ∑ i_1 ∈ range 18, gC i a * gC i_1 b * (gC i c * gC i_1 d * gR a b c d) = gD a c * gD b d * gR a b c d
    rw [gD,gD,sum_mul_sum]; simp only [sum_mul]; /-> ⊢ … = ∑ x ∈ range 18, ∑ i ∈ range 18, gC x a * gC x c * (gC i b * gC i d) * gR a b c d -/ exact sum_congr rfl fun _ _ => sum_congr rfl fun _ _ => by ring
  simp only [sum_range] at X
  --> X : (∑ i, ∑ i_1, CC (fun x => go (↑i) x * go (↑i_1) x) fun x => go (↑i) x * go (↑i_1) x) = …
  rw [hfe,T,X,eu3]; simp only [go_rho,gdens_CC H,gdens_V H]; /-> ⊢ (nuclearRepulsion nuclei + EU1 - S4 fun a b c d => gD a c * gD b d * gR a b c d) + (S4 fun a b c d => 2 * gD a b * (2 * gD c d * gR a b c d)) / 2 - EU2 = nuclearRepulsion nuclei + EU1 - EU2 + ((S4 fun a b c d => 2 * gD a b * (2 * gD c d * gR a b c d)) / 2 - S4 fun a b c d => gD a c * gD b d * gR a b c d) -/ ring
end
end

-- Module Main
def Main.Facts : Prop :=
  ((-(212.7365 : ℝ)) ≤ (Numerics.«ELO»)) ∧
  (((((Numerics.«ENN» + Numerics.«EU1») - Numerics.«EU2») + Numerics.«EU3»)) < (-(180.1477 : ℝ))) ∧
  True
theorem Facts.Ra (h : _root_.Facts) : Ra.Facts :=
  ⟨h.1, h.2.1, h.2.2.1, h.2.2.2.1, h.2.2.2.2.1, h.2.2.2.2.2.1, h.2.2.2.2.2.2.1, h.2.2.2.2.2.2.2.1, trivial⟩
theorem Facts.Up (h : _root_.Facts) : Up.Facts :=
  ⟨h.2.2.2.2.2.2.2.2.1, h.2.2.2.2.2.2.2.2.2.1, trivial⟩
theorem Facts.Main (h : _root_.Facts) : Main.Facts :=
  ⟨h.2.2.2.2.2.2.2.2.2.2.1, h.2.2.2.2.2.2.2.2.2.2.2.1, trivial⟩
section
theorem main : Facts → Claim (-212.7365) ∧ ¬Claim (-180.1477) := by
  intro h
  --> h : Facts
  have L := fun φ o => le_trans h.Main.1 (lower_ok h.Ra (φ:=φ) o)
  --> L : ∀ (φ : Fin 18 → Space → ℝ), AreOrbitals φ → -212.7365 ≤ hartreeFock nuclei φ φ
  have U := fun q k => ap_le (go_t h.Up) (go_on h.Up 18 le_rfl) (q:=q) k
  --> U : ∀ (q : ℝ), (∀ (φ : Fin 18 → Space → ℝ), AreOrbitals φ → q ≤ hartreeFock nuclei φ φ) → q ≤ hartreeFock nuclei (fun i => go ↑i) fun i => go ↑i
  rw [go_E h.Up,enn] at U
  --> U : ∀ (q : ℝ), … → q ≤ Numerics.ENN + Numerics.EU1 - Numerics.EU2 + Numerics.EU3
  have u := h.Main.2
  --> u : Numerics.ENN + Numerics.EU1 - Numerics.EU2 + Numerics.EU3 < -180.1477 ∧ True
  constructor
  --> ⊢ Claim (-212.7365)
  · refine le_csInf ?_ (by rintro _ ⟨φ,o,rfl⟩; /-> φ : Fin 18 → Space → ℝ;  o : AreOrbitals φ  ⊢ -212.7365 ≤ hartreeFock nuclei φ φ -/ exact L φ o)
    --> ⊢ {E | ∃ φ, AreOrbitals φ ∧ E = hartreeFock nuclei φ φ}.Nonempty
    by_contra n
    --> n : ¬{E | ∃ φ, AreOrbitals φ ∧ E = hartreeFock nuclei φ φ}.Nonempty  ⊢ False
    have := U 0 fun φ o => (n ⟨_,φ,o,rfl⟩).elim
    --> this : 0 ≤ Numerics.ENN + Numerics.EU1 - Numerics.EU2 + Numerics.EU3
    linarith
  --> ⊢ ¬Claim (-180.1477)
  · have := U quantity fun φ o => csInf_le ⟨Numerics.ELO,by rintro _ ⟨φ,o,rfl⟩; exact lower_ok h.Ra o⟩ ⟨φ,o,rfl⟩
    --> this : quantity ≤ Numerics.ENN + Numerics.EU1 - Numerics.EU2 + Numerics.EU3
    unfold Claim; /-> ⊢ ¬-180.1477 ≤ quantity -/ linarith
end
```
